# A trion in a thin wire: bounds proved in Lean

## Problem

I want a rigorous lower bound on the ground-state energy of a trion, made of two electrons and a hole, in a very thin wire such as a carbon nanotube. In that limit the particles move on a line, and the Coulomb forces become contact forces. With the electrons at x₀ and x₁, and a hole of twice their mass at x₂, the Hamiltonian is p₀²/2 + p₁²/2 + p₂²/4 + δ(x₀ − x₁) − δ(x₀ − x₂) − δ(x₁ − x₂), with ħ = 1. The electrons have opposite spins. The Bethe ansatz doesn't solve this model. The known value, from my own numerical solution of the three-body integral equation, is -0.436399609247. The exciton has −1/3.

Please use the Birman–Schwinger principle, which for contact forces is known as Rosenthal's skeleton method. I want the tightest bound that this approach can give.

## Result

The exact value is -0.43639960924717886515714824095547619390156475459978137662104446671322215562153… The proved lower and upper bounds agree to 4922 decimal places. The bounds differ by 8.8e-4924 of the size of the lower one. The known value quoted above is only approximate. The proof may go beyond the method asked for, which alone could give a much weaker bound.

## The claim in Lean 4

```lean
import Mathlib

open MeasureTheory

/-- The hole's mass, in units of the electron's. -/
noncomputable def holeMass : ℝ := 2

/-- The strength of the electrons' repulsion, relative to their attraction to the hole. -/
noncomputable def repulsion : ℝ := 1

/-- The kinetic energy, plus a delta-function potential for each pair. Particles 0 and 1 are the
electrons, and 2 is the hole. -/
noncomputable def energy (ψ : (Fin 3 → ℝ) → ℝ) : ℝ :=
  (∫ x, ∑ i, fderiv ℝ ψ x (Pi.single i 1) ^ 2 / (2 * ![1, 1, holeMass] i)) +
    ∫ a : ℝ, ∫ b : ℝ, (repulsion * ψ ![a, a, b] ^ 2 - ψ ![a, b, a] ^ 2 - ψ ![b, a, a] ^ 2)

def Claim (bound : ℝ) : Prop :=
  ∀ ψ : (Fin 3 → ℝ) → ℝ, ContDiff ℝ (⊤ : ℕ∞) ψ → HasCompactSupport ψ →
    bound * (∫ x, ψ x ^ 2) ≤ energy ψ
```

## Numerical facts

These assertions were checked in ball arithmetic. The proof assumes them, as the proposition `Facts` about exact real numbers, with their definitions in the namespace `Numerics`. A body of `...` stands for an array in the certificate.

```python
bits = 16384
mass = real(2) / 1
strength = real(1) / 1
# Left out here: 3 repetitive lines.

# At the energy E, the three contact lines of the Jacobi plane have these couplings. They lie at angles sigma, -sigma and pi/2.
assert 0 < mass and lower < 0
sigma = arctan(sqrt(mass / (mass + 2)))
def holeCoupling(E: Real) -> Real:
    return -sin(sigma) / sqrt(-E)
def pairCoupling(E: Real) -> Real:
    return strength / 2 / sqrt(-E)

def ch(x: Real) -> Real:
    return (exp(x) + exp(-x)) / 2
def sh(x: Real) -> Real:
    return (exp(x) - exp(-x)) / 2

# ---- A coarse bound on the Birman-Schwinger operator, from the total charges in cells of the rapidity u.
def cells() -> Nat: ...
def mesh(i: Nat) -> Real: ...
def inverseCoupling(c: Nat) -> Real: ...
def young(i: Nat) -> Real: ...  # The weights in Young's inequalities.

nc = cells()
assert mesh(0) == 0 and all(0 <= mesh(i) and mesh(i) < mesh(i + 1) for i in range(nc)) and 3 <= mesh(nc)
assert 1 <= inverseCoupling(0) and 0 < young(0) and 0 < young(1) and 0 < young(2) and 0 < young(3)

@table(nc + 1)
def meshCosh(i: Nat) -> Real:
    return ch(mesh(i))
@table(nc + 1)
def meshSinh(i: Nat) -> Real:
    return sh(mesh(i))
halfTurn = pi
sine1 = cos(pi / 2 - 2 * sigma)
sine0 = cos(sigma)
def kernel(s: Real, i: Nat, j: Nat) -> Real:
    C = meshCosh(j) * meshCosh(i)
    S = meshSinh(j) * meshSinh(i)
    t = s ** 2 - 1
    return s / (2 * halfTurn) * ((C - S) / ((C - S) ** 2 + t) + (C + S) / ((C + S) ** 2 + t))
def moment(y: Real) -> Real:
    t = (pi / 2 - y) / 4
    return 1 / (pi * cos(y)) + (1 / (pi * cos(y + t)) + 1 / (pi * cos(y - t)) - 2 * (1 / (pi * cos(y)))) / t ** 2
def width(i: Nat) -> Real:
    return mesh(i + 1) - mesh(i)
def stiffness(a: Real, i: Nat) -> Real:
    return (a * meshCosh(i) - 1) / (2 * width(i))
def spread(a: Real) -> Real:
    return sum(2 * width(i) * (width(i) ** 2 / (a * meshCosh(i) - 1 + width(i) ** 2 / 2)) for i in range(nc)) + 8 * exp(-mesh(nc))
holeShare = 2 - 2 * spread(inverseCoupling(0)) * ((1 / young(0) + 1) * moment(pi / 2 - 2 * sigma) + (1 / young(2) + young(3)) * moment(sigma))
assert 0 <= holeShare

# Both channels attract, and the states that overlap with `direction` are left out.
def direction(i: Nat) -> Real: ...
pairShare = 1 - 2 * spread(inverseCoupling(1)) * (1 / young(1) + 1 / young(3)) * moment(sigma)
assert 1 <= inverseCoupling(1) and 0 <= pairShare
@table(nc, nc)
def K1(i: Nat, j: Nat) -> Real:
    return kernel(sine1, i, j)
@table(nc, nc)
def K0(i: Nat, j: Nat) -> Real:
    return kernel(sine0, i, j)
size = nc + nc
def diagonal(i: Nat) -> Real:
    return holeShare * stiffness(inverseCoupling(0), i) if i < nc else pairShare * stiffness(inverseCoupling(1), i - nc)
def matrix(i: Nat, j: Nat) -> Real:
    return ((2 * (1 + young(0)) * K1(i, j) + 2 * young(1) * K0(i, j) if j < nc else 2 * K0(i, j - nc)) if i < nc else
            (2 * K0(j, i - nc) if j < nc else 2 * young(2) * K0(i - nc, j - nc))) - direction(i) * direction(j)

# `matrix` is below `diagonal`, because it is close in the Frobenius norm to a matrix of low rank that is.
def boost(i: Nat) -> Real: ...  # This is added to both sides, because `diagonal` vanishes at a threshold.
def rank() -> Nat: ...
def radius() -> Real: ...
def eigenvalue(k: Nat) -> Real: ...
def eigenvector(i: Nat, k: Nat) -> Real: ...
assert all(0 < diagonal(i) + boost(i) for i in range(size)) and 0 < radius() and radius() <= 1 and all(eigenvalue(k) <= 1 for k in range(rank()))
@table(size)
def reciprocal(i: Nat) -> Real:
    return 1 / (diagonal(i) + boost(i))
assert psd(rank(), lambda k, l: (radius() if k == l else 0) - sum(eigenvector(i, k) * eigenvector(i, l) * reciprocal(i) for i in range(size)))
assert sum(reciprocal(i) * sum((matrix(i, j) + (boost(i) if i == j else 0)
                                - sum(eigenvalue(k) * eigenvector(i, k) * eigenvector(j, k) for k in range(rank()))) ** 2 * reciprocal(j)
                               for j in range(size)) for i in range(size)) <= (1 - radius()) ** 2

# ---- The trial charges. Channel c has Re phi(u + i pi/2), with
# phi(u) = (limit + R_0 + R_1 * (R_2 + R_3 + ...)) / (cosh u + gamma), and each block R_b is a sum of m terms residue / (u^2 + pole).
def blockSize() -> Nat: ...
def blocks() -> Nat: ...
def pole(b: Nat, k: Nat) -> Real: ...
m = blockSize()
nb = blocks() + 2

# Long numbers are stored in fixed point, in words of 64 bits.
def word(i: Nat) -> Nat: ...
def start(i: Nat) -> Nat: ...
def sign(i: Nat) -> Real: ...
def point() -> Nat: ...
@table(600)
def place(i: Nat) -> Real:
    return real(2) ** (64 * i) / real(2) ** point()
def number(n: Nat) -> Real:
    return sign(n) * sum(word(start(n) + i) * place(i) for i in range(start(n + 1) - start(n)))
@table(2)
def gamma(c: Nat) -> Real:
    return number(c)
@table(2)
def limit(c: Nat) -> Real:
    return number(2 + c)
@table(2, nb, m)
def residue(c: Nat, b: Nat, k: Nat) -> Real:
    return number(4 + (c * nb + b) * m + k)

# The quadrature's parameters, and a bound on phi in the region that its error estimate uses.
def waist() -> Real: ...
def margin() -> Real: ...
def opening() -> Real: ...
def steps() -> Real: ...
def nodes() -> Nat: ...
assert 0 < waist() and waist() + margin() <= 1 and 2 <= steps() and 0 < opening() and opening() <= 1 / 2 and 0 < margin()
clearance = (opening() * margin() / 2) ** 2
assert all(abs(gamma(c)) <= 1 and clearance + sin(waist() + margin()) <= gamma(c) for c in range(2))
lowestPole = (waist() + margin() + pi / 2) ** 2 + clearance
assert all(lowestPole <= pole(b, k) for b in range(nb) for k in range(m))
def blockBound(c: Nat, b: Nat) -> Real:
    return sum(abs(residue(c, b, k)) for k in range(m)) / clearance
def amplitude(c: Nat) -> Real:
    return (abs(limit(c)) + blockBound(c, 0) + blockBound(c, 1) * sum(blockBound(c, b + 2) for b in range(blocks()))) * (8 / clearance)

# The first k terms of a block add up to P(u^2) / Q(u^2). These are the coefficients.
@table(nb, m + 1, m + 1)
def Q(b: Nat, k: Nat, n: Nat) -> Real:
    return (real(1) if n == 0 else 0) if k == 0 else pole(b, k - 1) * Q(b, k - 1, n) + (0 if n == 0 else Q(b, k - 1, n - 1))
@table(2, nb, m + 1, m + 1)
def P(c: Nat, b: Nat, k: Nat, n: Nat) -> Real:
    return 0 if k == 0 else pole(b, k - 1) * P(c, b, k - 1, n) + (0 if n == 0 else P(c, b, k - 1, n - 1)) + residue(c, b, k - 1) * Q(b, k - 1, n)

# phi is read at u = unit * X + i height(h). At the nodes X is a whole number of only two words,
# so after P and Q are expanded in powers of i X, a step of Horner's rule takes linear time in the precision.
@table(3)
def height(h: Nat) -> Real:
    return pi / 2 if h == 0 else sigma if h == 1 else pi / 2 - 2 * sigma
unit = waist() / 7936 / steps() ** 9
@table(nodes() + 1)
def whole(j: Nat) -> Real:
    t = real(j)
    H = steps()
    return t ** 9 + 36 * t ** 7 * H ** 2 + 630 * t ** 5 * H ** 4 + 5124 * t ** 3 * H ** 6 + 12465 * t * H ** 8
@table(2 * m + 2)
def unitPower(i: Nat) -> Real:
    return (-unit) ** i
@table(3, 2 * m + 2)
def heightPower(h: Nat, i: Nat) -> Real:
    return height(h) ** i
@table(3, 2 * m + 2, m + 1)
def taylor(h: Nat, i: Nat, n: Nat) -> Real:
    return (-1) ** n * choose(2 * n, i) * unitPower(i) * heightPower(h, 2 * n - i)
@table(3, nb, 3, 2 * m + 2)
def shifted(h: Nat, b: Nat, w: Nat, i: Nat) -> Real:
    return sum((P(w, b, m, n) if w < 2 else Q(b, m, n)) * taylor(h, i, n) for n in range(m + 1))
def horner(h: Nat, b: Nat, w: Nat, Z: Real, i: Nat, k: Nat) -> Real:
    return 0 if k == 0 else shifted(h, b, w, i) + Z * horner(h, b, w, Z, i + 2, k - 1)
def part(h: Nat, b: Nat, w: Nat, j: Nat, i: Nat) -> Real:
    return horner(h, b, w, -(whole(j) * whole(j)), i, m + 1)
# Both channels are read at the first two heights, and they have the same denominators.
@table(2, nb, nodes(), 2)
def shared(h: Nat, b: Nat, j: Nat, i: Nat) -> Real:
    return part(h, b, 2, j, i)
# This is alpha * Re R_b + beta * Im R_b.
def blockValue(c: Nat, h: Nat, j: Nat, b: Nat, alpha: Real, beta: Real) -> Real:
    X = whole(j)
    p0 = part(h, b, c, j, 0)
    p1 = X * part(h, b, c, j, 1)
    q0 = shared(h, b, j, 0) if h < 2 else part(h, b, 2, j, 0)
    q1 = X * (shared(h, b, j, 1) if h < 2 else part(h, b, 2, j, 1))
    return ((p0 * q0 + p1 * q1) * alpha + (p1 * q0 - p0 * q1) * beta) / (q0 ** 2 + q1 ** 2)
@table(nodes())
def nodeCosh(j: Nat) -> Real:
    return ch(unit * whole(j))
@table(nodes())
def nodeSinh(j: Nat) -> Real:
    return sh(unit * whole(j))
@table(3)
def heightCos(h: Nat) -> Real:
    return cos(height(h))
@table(3)
def heightSin(h: Nat) -> Real:
    return sin(height(h))
def level(c: Nat, h: Nat, j: Nat) -> Real:
    alpha = nodeCosh(j) * heightCos(h) + gamma(c)
    beta = nodeSinh(j) * heightSin(h)
    alpha1 = blockValue(c, h, j, 1, alpha, beta)
    beta1 = blockValue(c, h, j, 1, beta, -alpha)
    rest = sum(blockValue(c, h, j, b + 2, alpha1, beta1) for b in range(blocks()))
    return (limit(c) * alpha + blockValue(c, h, j, 0, alpha, beta) + rest) / (alpha ** 2 + beta ** 2)
@table(5, nodes())
def value(e: Nat, j: Nat) -> Real:
    return level(e % 2, e // 2, j)

# The trial state's energy less eta times its squared residual, by the trapezoid rule, and that rule's error.
def channel(g: Real, eta: Real, f: Real, t: Real, C: Real) -> Real:
    r = f + g * (t / C)
    return r * (t - eta * r)
def term(g1: Real, g0: Real, eta: Real, j: Nat) -> Real:
    t = j / steps()
    weight = waist() / 7936 * (9 * t ** 8 + 252 * t ** 6 + 3150 * t ** 4 + 15372 * t ** 2 + 12465) / steps()
    return weight * (2 * channel(g1, eta, value(0, j), value(0, j) + value(4, j) + value(3, j), nodeCosh(j))
                     + channel(g0, eta, value(1, j), value(2, j) + value(2, j) + value(1, j), nodeCosh(j)))
def merit(g1: Real, g0: Real, eta: Real) -> Real:
    return 2 * sum(term(g1, g0, eta, j) for j in range(nodes())) - term(g1, g0, eta, 0)
def channelBound(g: Real, eta: Real) -> Real:
    r = 1 + abs(g) * (3 * (8 / clearance))
    return r * (3 + abs(eta) * r)
ruleError = (160 * exp(-(2 * pi * ((1 - opening()) * steps())))
             + 80 * exp(-(2 * (1 - opening()) * (unit * whole(nodes()))))) / (opening() ** 2 * waist())
def error(g1: Real, g0: Real, eta: Real) -> Real:
    return (2 * channelBound(g1, eta) + channelBound(g0, eta)) * max(amplitude(0), amplitude(1)) ** 2 * ruleError

# The cells were checked at couplings that are stronger by this fraction, which is the gap in Temple's inequality.
def slack() -> Real: ...
assert upper < 0 and 0 < slack() and slack() <= 1
assert (1 - slack()) * -(1 / inverseCoupling(0)) <= holeCoupling(lower) and (1 - slack()) * -(1 / inverseCoupling(1)) <= pairCoupling(lower)
assert (1 - slack()) * -(1 / inverseCoupling(0)) <= holeCoupling(upper) and (1 - slack()) * -(1 / inverseCoupling(1)) <= pairCoupling(upper)
assert show(merit(holeCoupling(upper), pairCoupling(upper), 0)) + show(error(holeCoupling(upper), pairCoupling(upper), 0)) < 0
assert show(error(holeCoupling(lower), pairCoupling(lower), 3 / slack())) <= show(merit(holeCoupling(lower), pairCoupling(lower), 3 / slack()))
```

The certificate's arrays, by value or by size: cells = 40; mesh: 41; inverseCoupling = [1.090567785706717, 9531.24999999999]; young = [0.4693876405781568, 9.194995655471914e-05, 148.3493549577427, 0.0012237161308177344]; rank = 1; radius = 0.5423149151982927; eigenvalue = [0.906237165479041]; eigenvector: 80 × 1; boost: 80; direction: 80; slack = 0.03125; blockSize = 160; blocks = 56; pole: 58 × 160; point = 8190; word: 2404339; start: 18565; sign: 18564; waist = 0.4922567903995514; margin = 0.012687030248343945; opening = 0.001953125; steps = 1869.0; nodes = 13321.

The calls to `show` printed:

```text
[9.419120657196027899369829e-4933 +/- 3.77e-4958]
[-5.834960404437835576590003e-4918 +/- 4.00e-4918]
[3.951858603450102643500772e-4920 +/- 7.39e-4946]
[5.835266035956147369834491e-4918 +/- 4.00e-4918]
```

## Proof

Comments that start with `-->` or `/->` are Lean's own output: what is new in the first goal and its hypotheses before the next tactic, apart from very long entries. In them, … is a subterm that hasn't changed since that goal or hypothesis was last shown.

```lean
/-! ## Momentum space, and the traces on a line

A wave function with Fourier transform `Ξ ξ / (1 + ‖ξ‖²)` has `H¹` norm `π ∫ Ξ² ∂mu`. Its restriction to the line at
angle `ω` has the Fourier transform `π * tr ω Ξ u / cosh u` at momentum `sinh u`. -/
noncomputable section
namespace Trion
open MeasureTheory Real Set Filter Topology

/-- Bounded and square integrable. -/
structure Nice {α : Type} [MeasurableSpace α] (μ : Measure α) (f : α → ℝ) : Prop where
  meas : Measurable f
  bdd : ∃ C, ∀ x, |f x| ≤ C
  l2 : MemLp f 2 μ

section
variable {α : Type} [MeasurableSpace α] {μ : Measure α} {f g : α → ℝ}

lemma Nice.add (hf : Nice μ f) (hg : Nice μ g) : Nice μ fun x => f x + g x := by
  obtain ⟨A, hA⟩ := hf.bdd
  --> A : ℝ;  hA : ∀ (x : α), |f x| ≤ A
  obtain ⟨B, hB⟩ := hg.bdd
  --> B : ℝ;  hB : ∀ (x : α), |g x| ≤ B
  exact ⟨hf.meas.add hg.meas, ⟨A + B, fun x => (abs_add_le _ _).trans (add_le_add (hA x) (hB x))⟩,
    hf.l2.add hg.l2⟩

lemma Nice.smul (hf : Nice μ f) (c : ℝ) : Nice μ fun x => c * f x := by
  obtain ⟨A, hA⟩ := hf.bdd
  --> A : ℝ;  hA : ∀ (x : α), |f x| ≤ A
  exact ⟨hf.meas.const_mul c, ⟨|c| * A, fun x => by rw [abs_mul]; gcongr; exact hA x⟩, hf.l2.const_mul c⟩

lemma Nice.mono (hf : Nice μ f) (hg : Measurable g) (h : ∀ x, |g x| ≤ |f x|) : Nice μ g := by
  obtain ⟨A, hA⟩ := hf.bdd
  --> A : ℝ;  hA : ∀ (x : α), |f x| ≤ A
  exact ⟨hg, ⟨A, fun x => (h x).trans (hA x)⟩, hf.l2.mono hg.aestronglyMeasurable (.of_forall h)⟩

lemma Nice.mul (hf : Nice μ f) (hg : Nice μ g) : Integrable (fun x => f x * g x) μ :=
  hf.l2.integrable_mul hg.l2

/-- The inner product. -/
def dot (μ : Measure α) (f g : α → ℝ) : ℝ := ∫ x, f x * g x ∂μ

lemma dot_comm (μ : Measure α) (f g : α → ℝ) : dot μ f g = dot μ g f := by simp only [dot, mul_comm]

lemma dot_nonneg (μ : Measure α) (f : α → ℝ) : 0 ≤ dot μ f f := integral_nonneg fun _ => mul_self_nonneg _

lemma dot_add {h : α → ℝ} (hf : Nice μ f) (hg : Nice μ g) (hh : Nice μ h) :
    dot μ (fun x => f x + g x) h = dot μ f h + dot μ g h := by
  simp only [dot, add_mul]; /-> ⊢ ∫ (x : α), f x * h x + g x * h x ∂μ = ∫ (x : α), f x * h x ∂μ + ∫ (x : α), g x * h x ∂μ -/ exact integral_add (hf.mul hh) (hg.mul hh)

lemma dot_smul (c : ℝ) : dot μ (fun x => c * f x) g = c * dot μ f g := by
  simp only [dot, mul_assoc, integral_const_mul]

lemma dot_expand {f' g' : α → ℝ} (hf : Nice μ f) (hg : Nice μ g) (hf' : Nice μ f') (hg' : Nice μ g') (c : ℝ) :
    dot μ (fun x => f x + c * g x) (fun x => f' x + c * g' x) =
      dot μ f f' + c * (dot μ f g' + dot μ g f') + c ^ 2 * dot μ g g' := by
  rw [dot_add hf (hg.smul c) (hf'.add (hg'.smul c)), dot_smul, dot_comm μ f, dot_comm μ g,
    dot_add hf' (hg'.smul c) hf, dot_add hf' (hg'.smul c) hg, dot_smul, dot_smul,
    dot_comm μ f', dot_comm μ f', dot_comm μ g', dot_comm μ g']
  --> ⊢ dot μ f f' + c * dot μ f g' + c * (dot μ g f' + c * dot μ g g') = …
  ring

lemma dot_square (hf : Nice μ f) (hg : Nice μ g) (c : ℝ) :
    0 ≤ dot μ f f + 2 * c * dot μ g f + c ^ 2 * dot μ g g := by
  have := dot_nonneg μ fun x => f x + c * g x
  --> this : 0 ≤ dot μ (fun x => f x + c * g x) fun x => f x + c * g x
  rw [dot_expand hf hg hf hg, dot_comm μ f g] at this
  --> this : 0 ≤ dot μ f f + c * (dot μ g f + dot μ g f) + c ^ 2 * dot μ g g
  linarith
end

lemma Nice.div_cosh {f : ℝ → ℝ} (hf : Nice volume f) : Nice volume fun u => f u / cosh u :=
  hf.mono (hf.meas.div (by fun_prop)) fun u => by
    --> ⊢ |f u / cosh u| ≤ |f u|
    rw [abs_div, abs_of_pos (cosh_pos u)]; /-> ⊢ |f u| / cosh u ≤ |f u| -/ exact div_le_self (abs_nonneg _) (one_le_cosh u)

def weight (ξ : ℂ) : ℝ := 1 + ‖ξ‖ ^ 2
def mu : Measure ℂ := volume.withDensity fun ξ => ENNReal.ofReal (π * weight ξ)⁻¹
def cau : Measure ℝ := volume.withDensity fun s => ENNReal.ofReal (π * (1 + s ^ 2))⁻¹
def dir (ω : ℝ) : ℂ := ⟨cos ω, sin ω⟩
def pt (ω u s : ℝ) : ℂ := dir ω * ⟨sinh u, cosh u * s⟩
def rap (ω : ℝ) (ξ : ℂ) : ℝ := arsinh (ξ.re * cos ω + ξ.im * sin ω)
def tr (ω : ℝ) (Ξ : ℂ → ℝ) (u : ℝ) : ℝ := ∫ s, Ξ (pt ω u s) ∂cau

lemma weight_pos (ξ : ℂ) : 0 < weight ξ := by unfold weight; /-> ⊢ 0 < 1 + ‖ξ‖ ^ 2 -/ positivity
@[fun_prop] lemma continuous_weight : Continuous weight := by unfold weight; /-> ⊢ Continuous fun ξ => 1 + ‖ξ‖ ^ 2 -/ fun_prop

lemma integral_mu (f : ℂ → ℝ) : ∫ ξ, f ξ ∂mu = ∫ ξ, (π * weight ξ)⁻¹ * f ξ := by
  rw [mu, integral_withDensity_eq_integral_toReal_smul (by fun_prop) (.of_forall fun _ => ENNReal.ofReal_lt_top)]
  --> ⊢ ∫ (x : ℂ), (ENNReal.ofReal (π * weight x)⁻¹).toReal • f x ∂volume = ∫ (ξ : ℂ), (π * weight ξ)⁻¹ * f ξ
  congr 1; ext ξ
  --> ξ : ℂ  ⊢ (ENNReal.ofReal (π * weight ξ)⁻¹).toReal • f ξ = (π * weight ξ)⁻¹ * f ξ
  rw [ENNReal.toReal_ofReal (by have := weight_pos ξ; positivity)]; /-> ⊢ (π * weight ξ)⁻¹ • f ξ = (π * weight ξ)⁻¹ * f ξ -/ rfl

lemma integral_cau (f : ℝ → ℝ) : ∫ s, f s ∂cau = ∫ s, (π * (1 + s ^ 2))⁻¹ * f s := by
  rw [cau, integral_withDensity_eq_integral_toReal_smul (by fun_prop) (.of_forall fun _ => ENNReal.ofReal_lt_top)]
  --> ⊢ ∫ (x : ℝ), (ENNReal.ofReal (π * (1 + x ^ 2))⁻¹).toReal • f x ∂volume = ∫ (s : ℝ), (π * (1 + s ^ 2))⁻¹ * f s
  congr 1; ext ξ
  --> ξ : ℝ  ⊢ (ENNReal.ofReal (π * (1 + ξ ^ 2))⁻¹).toReal • f ξ = (π * (1 + ξ ^ 2))⁻¹ * f ξ
  rw [ENNReal.toReal_ofReal (by positivity)]; /-> ⊢ (π * (1 + ξ ^ 2))⁻¹ • f ξ = (π * (1 + ξ ^ 2))⁻¹ * f ξ -/ rfl

instance : IsProbabilityMeasure cau := by
  have := integral_cau fun _ => 1
  --> this : ∫ (s : ℝ), 1 ∂cau = ∫ (s : ℝ), (π * (1 + s ^ 2))⁻¹ * 1
  simp only [mul_one, mul_inv, integral_const_mul, integral_univ_inv_one_add_sq, integral_const, smul_eq_mul,
    inv_mul_cancel₀ pi_ne_zero] at this
  --> this : cau.real univ = 1
  exact ⟨(ENNReal.toReal_eq_one_iff _).1 this⟩

lemma integral_cau_neg (f : ℝ → ℝ) : ∫ s, f (-s) ∂cau = ∫ s, f s ∂cau := by
  rw [integral_cau, integral_cau, ← integral_neg_eq_self]; /-> ⊢ ∫ (x : ℝ), (π * (1 + (-x) ^ 2))⁻¹ * f (- -x) = ∫ (s : ℝ), (π * (1 + s ^ 2))⁻¹ * f s -/ simp

lemma norm_dir (ω : ℝ) : ‖dir ω‖ = 1 := by simp [Complex.norm_def, dir, ← sq]

lemma weight_rot (ω p q : ℝ) : weight (dir ω * ⟨p, q⟩) = 1 + p ^ 2 + q ^ 2 := by
  rw [weight, norm_mul, norm_dir, one_mul, Complex.sq_norm, Complex.normSq_mk]; /-> ⊢ 1 + (p * p + q * q) = 1 + p ^ 2 + q ^ 2 -/ ring

def rot (ω : ℝ) : ℝ × ℝ ≃ᵐ ℂ := Complex.measurableEquivRealProd.symm.trans
  (rotation ⟨dir ω, mem_sphere_zero_iff_norm.2 (norm_dir ω)⟩).toHomeomorph.toMeasurableEquiv

lemma rot_apply (ω : ℝ) (p : ℝ × ℝ) : rot ω p = dir ω * ⟨p.1, p.2⟩ := rfl

lemma rot_preserving (ω : ℝ) : MeasurePreserving (rot ω) (volume.prod volume) volume :=
  (rotation ⟨dir ω, mem_sphere_zero_iff_norm.2 (norm_dir ω)⟩).measurePreserving.comp
    Complex.volume_preserving_equiv_real_prod.symm

@[fun_prop] lemma continuous_pt (ω : ℝ) : Continuous fun p : ℝ × ℝ => pt ω p.1 p.2 := by
  simp only [pt, Complex.mk_eq_add_mul_I]; /-> ⊢ Continuous fun p => dir ω * (↑(sinh p.1) + ↑(cosh p.1 * p.2) * Complex.I) -/ fun_prop

@[fun_prop] lemma continuous_rap (ω : ℝ) : Continuous (rap ω) := continuous_arsinh.comp (by fun_prop)

lemma lintegral_subst {φ φ' : ℝ → ℝ} (hd : ∀ x, HasDerivAt φ (φ' x) x) (hb : φ.Bijective) (F : ℝ → ENNReal) :
    ∫⁻ x, F x = ∫⁻ x, ENNReal.ofReal |φ' x| * F (φ x) := by
  simpa [hb.2.range_eq] using lintegral_image_eq_lintegral_abs_deriv_mul MeasurableSet.univ
    (fun x _ => (hd x).hasDerivWithinAt) hb.1.injOn F

lemma integral_subst {E : Type} [NormedAddCommGroup E] [NormedSpace ℝ E] {φ φ' : ℝ → ℝ}
    (hd : ∀ x, HasDerivAt φ (φ' x) x) (hb : φ.Bijective) (F : ℝ → E) :
    ∫ x, F x = ∫ x, |φ' x| • F (φ x) := by
  simpa [hb.2.range_eq] using integral_image_eq_integral_abs_deriv_smul MeasurableSet.univ
    (fun x _ => (hd x).hasDerivWithinAt) hb.1.injOn F

lemma pt_preserving (ω : ℝ) : MeasurePreserving (fun p : ℝ × ℝ => pt ω p.1 p.2) (volume.prod cau) mu := by
  have hm := (continuous_pt ω).measurable
  --> hm : Measurable fun p => pt ω p.1 p.2
  refine ⟨hm, Measure.ext_of_lintegral _ fun F hF => ?_⟩
  --> F : ℂ → ENNReal;  hF : Measurable F
  --> ⊢ ∫⁻ (a : ℂ), F a ∂Measure.map (fun p => pt ω p.1 p.2) (volume.prod cau) = ∫⁻ (a : ℂ), F a ∂mu
  have hw : Measurable fun ξ => ENNReal.ofReal (π * weight ξ)⁻¹ := by fun_prop
  rw [lintegral_map hF hm, lintegral_prod (fun p : ℝ × ℝ => F (pt ω p.1 p.2)) (hF.comp hm).aemeasurable, mu,
    lintegral_withDensity_eq_lintegral_mul _ hw hF, (rot_preserving ω).lintegral_map_equiv,
    lintegral_prod, eq_comm, lintegral_subst hasDerivAt_sinh sinh_bijective]
  swap
  --> ⊢ AEMeasurable (fun a => ((fun ξ => ENNReal.ofReal (π * weight ξ)⁻¹) * F) ((rot ω) a)) (volume.prod volume)
  · exact ((hw.mul hF).comp (rot ω).measurable).aemeasurable
  --> ⊢ ∫⁻ (x : ℝ), ENNReal.ofReal |cosh x| * ∫⁻ (y : ℝ), ((fun ξ => ENNReal.ofReal (π * weight ξ)⁻¹) * F) ((rot ω) (sinh x, y)) = ∫⁻ (x : ℝ), ∫⁻ (y : ℝ), F (pt ω (x, y).1 (x, y).2) ∂cau ∂volume
  congr 1; ext u
  --> u : ℝ
  --> ⊢ ENNReal.ofReal |cosh u| * ∫⁻ (y : ℝ), … ((rot ω) (sinh u, y)) = ∫⁻ (y : ℝ), F (pt ω (u, y).1 (u, y).2) ∂cau
  have hc := cosh_pos u
  --> hc : 0 < cosh u
  rw [lintegral_subst (fun s => hasDerivAt_const_mul (x := s) (cosh u)) (mulLeft_bijective₀ _ hc.ne'), cau,
    lintegral_withDensity_eq_lintegral_mul _ (by fun_prop), ← lintegral_const_mul' _ _ ENNReal.ofReal_ne_top]
  swap
  --> ⊢ Measurable fun y => F (pt ω (u, y).1 (u, y).2)
  · exact hF.comp (hm.comp measurable_prodMk_left)
  --> ⊢ ∫⁻ (a : ℝ), ENNReal.ofReal |cosh u| * (ENNReal.ofReal |cosh u| * … ((rot ω) (sinh u, cosh u * a))) = ∫⁻ (a : ℝ), ((fun s => ENNReal.ofReal (π * (1 + s ^ 2))⁻¹) * fun y => F (pt ω (u, y).1 (u, y).2)) a ∂volume
  congr 1; ext s
  --> s : ℝ  ⊢ ENNReal.ofReal |cosh u| * (ENNReal.ofReal |cosh u| * … ((rot ω) (sinh u, cosh u * s))) = … s
  simp only [Pi.mul_apply, rot_apply, weight_rot, pt, abs_of_pos hc, ← mul_assoc]
  --> ⊢ ENNReal.ofReal (cosh u) * ENNReal.ofReal (cosh u) * ENNReal.ofReal (π * (1 + sinh u ^ 2 + (cosh u * s) ^ 2))⁻¹ * F (dir ω * { re := sinh u, im := cosh u * s }) = ENNReal.ofReal (π * (1 + s ^ 2))⁻¹ * F (dir ω * { re := sinh u, im := cosh u * s })
  congr 1
  --> ⊢ … = ENNReal.ofReal (π * (1 + s ^ 2))⁻¹
  rw [← ENNReal.ofReal_mul hc.le, ← ENNReal.ofReal_mul (by positivity), ← cosh_sq']
  --> ⊢ ENNReal.ofReal (cosh u * cosh u * (π * (cosh u ^ 2 + (cosh u * s) ^ 2))⁻¹) = ENNReal.ofReal (π * (1 + s ^ 2))⁻¹
  congr 1; /-> ⊢ cosh u * cosh u * (π * (cosh u ^ 2 + (cosh u * s) ^ 2))⁻¹ = (π * (1 + s ^ 2))⁻¹ -/ field_simp

lemma rap_pt (ω ω' u s : ℝ) :
    rap ω' (pt ω u s) = arsinh (sinh u * cos (ω' - ω) + cosh u * s * sin (ω' - ω)) := by
  simp only [rap, pt, dir, Complex.mul_re, Complex.mul_im, cos_sub, sin_sub]; congr 1; /-> ⊢ (cos ω * sinh u - sin ω * (cosh u * s)) * cos ω' + (cos ω * (cosh u * s) + sin ω * sinh u) * sin ω' = sinh u * (cos ω' * cos ω + sin ω' * sin ω) + cosh u * s * (sin ω' * cos ω - cos ω' * sin ω) -/ ring

variable {Ξ Ψ : ℂ → ℝ} {f : ℝ → ℝ}

lemma Nice.slice (h : Nice mu Ξ) (ω u : ℝ) (p : ENNReal) : MemLp (fun s => Ξ (pt ω u s)) p cau := by
  obtain ⟨C, hC⟩ := h.bdd
  --> C : ℝ;  hC : ∀ (x : ℂ), |Ξ x| ≤ C
  exact .of_bound (h.meas.comp ((continuous_pt ω).measurable.comp measurable_prodMk_left)).aestronglyMeasurable C
    (.of_forall fun s => hC _)

lemma tr_add (h : Nice mu Ξ) (h' : Nice mu Ψ) (ω : ℝ) :
    tr ω (fun ξ => Ξ ξ + Ψ ξ) = fun u => tr ω Ξ u + tr ω Ψ u :=
  funext fun u => integral_add ((h.slice ω u 1).integrable le_rfl) ((h'.slice ω u 1).integrable le_rfl)

lemma tr_smul (c ω : ℝ) : tr ω (fun ξ => c * Ξ ξ) = fun u => c * tr ω Ξ u :=
  funext fun _ => integral_const_mul _ _

lemma integral_tr (h : Integrable Ξ mu) (ω : ℝ) : Integrable (tr ω Ξ) ∧ ∫ u, tr ω Ξ u = ∫ ξ, Ξ ξ ∂mu := by
  have hp := pt_preserving ω
  --> hp : MeasurePreserving (fun p => pt ω p.1 p.2) (volume.prod cau) mu
  have hi := hp.integrable_comp_of_integrable h
  --> hi : Integrable (Ξ ∘ fun p => pt ω p.1 p.2) (volume.prod cau)
  refine ⟨hi.integral_prod_left, ?_⟩
  --> ⊢ ∫ (u : ℝ), tr ω Ξ u = ∫ (ξ : ℂ), Ξ ξ ∂mu
  rw [← hp.map_eq, integral_map hp.aemeasurable (hp.map_eq ▸ h.1)]
  --> ⊢ ∫ (u : ℝ), tr ω Ξ u = ∫ (x : ℝ × ℝ), Ξ (pt ω x.1 x.2) ∂volume.prod cau
  exact (integral_prod _ hi).symm

lemma tr_sq_le (h : Nice mu Ξ) (ω u : ℝ) : tr ω Ξ u ^ 2 ≤ tr ω (fun ξ => Ξ ξ * Ξ ξ) u := by
  have := ProbabilityTheory.variance_nonneg (fun s => Ξ (pt ω u s)) cau
  --> this : 0 ≤ ProbabilityTheory.variance (fun s => Ξ (pt ω u s)) cau
  rw [ProbabilityTheory.variance_eq_sub (h.slice ω u 2)] at this
  --> this : 0 ≤ ∫ (x : ℝ), ((fun s => Ξ (pt ω u s)) ^ 2) x ∂cau - (∫ (x : ℝ), Ξ (pt ω u x) ∂cau) ^ 2
  simpa [tr, sq] using this

lemma Nice.tr (h : Nice mu Ξ) (ω : ℝ) : Nice volume (tr ω Ξ) := by
  have hm : Measurable (Trion.tr ω Ξ) :=
    (h.meas.comp (continuous_pt ω).measurable).stronglyMeasurable.integral_prod_right'.measurable
  obtain ⟨C, hC⟩ := h.bdd
  --> C : ℝ;  hC : ∀ (x : ℂ), |Ξ x| ≤ C
  refine ⟨hm, ⟨C, fun u => ?_⟩, (memLp_two_iff_integrable_sq hm.aestronglyMeasurable).2 ?_⟩
  --> u : ℝ  ⊢ |Trion.tr ω Ξ u| ≤ C
  · simpa [Trion.tr] using norm_integral_le_of_norm_le_const (μ := cau) (f := fun s => Ξ (pt ω u s)) (.of_forall fun s => hC _)
  --> ⊢ Integrable (fun x => Trion.tr ω Ξ x ^ 2) volume
  · refine (integral_tr (h.mul h) ω).1.mono' (hm.pow_const 2).aestronglyMeasurable (.of_forall fun u => ?_)
    --> u : ℝ  ⊢ ‖Trion.tr ω Ξ u ^ 2‖ ≤ Trion.tr ω (fun x => Ξ x * Ξ x) u
    simpa using tr_sq_le h ω u

lemma bessel (h : Nice mu Ξ) (ω : ℝ) : dot volume (tr ω Ξ) (tr ω Ξ) ≤ dot mu Ξ Ξ := by
  obtain ⟨h1, h2⟩ := integral_tr (h.mul h) ω
  --> h1 : Integrable (tr ω fun x => Ξ x * Ξ x) volume
  --> h2 : ∫ (u : ℝ), tr ω (fun x => Ξ x * Ξ x) u = ∫ (ξ : ℂ), Ξ ξ * Ξ ξ ∂mu
  rw [dot, dot, ← h2]
  --> ⊢ ∫ (x : ℝ), tr ω Ξ x * tr ω Ξ x ≤ ∫ (u : ℝ), tr ω (fun x => Ξ x * Ξ x) u
  exact integral_mono ((h.tr ω).mul (h.tr ω)) h1 fun u => by simpa [sq] using tr_sq_le h ω u

lemma Nice.rap (h : Nice volume f) (ω : ℝ) : Nice mu fun ξ => f (rap ω ξ) := by
  have hm : Measurable fun ξ => f (Trion.rap ω ξ) := h.meas.comp (continuous_rap ω).measurable
  obtain ⟨C, hC⟩ := h.bdd
  --> C : ℝ;  hC : ∀ (x : ℝ), |f x| ≤ C
  refine ⟨hm, ⟨C, fun _ => hC _⟩, ?_⟩
  --> ⊢ MemLp (fun ξ => f (Trion.rap ω ξ)) 2 mu
  rw [← (pt_preserving ω).map_eq, memLp_map_measure_iff hm.aestronglyMeasurable (pt_preserving ω).aemeasurable]
  --> ⊢ MemLp ((fun ξ => f (Trion.rap ω ξ)) ∘ fun p => pt ω p.1 p.2) 2 (volume.prod cau)
  simpa [Function.comp_def, rap_pt] using h.l2.comp_fst cau

lemma dot_rap (hf : Nice volume f) (h : Nice mu Ξ) (ω : ℝ) :
    dot mu (fun ξ => f (rap ω ξ)) Ξ = dot volume f (tr ω Ξ) := by
  rw [dot, ← (integral_tr ((hf.rap ω).mul h) ω).2]
  --> ⊢ ∫ (u : ℝ), tr ω (fun x => f (rap ω x) * Ξ x) u = dot volume f (tr ω Ξ)
  simp [tr, dot, rap_pt, integral_const_mul]

lemma tr_rap_self (ω : ℝ) : tr ω (fun ξ => f (rap ω ξ)) = f := by ext u; /-> u : ℝ  ⊢ tr ω (fun ξ => f (rap ω ξ)) u = f u -/ simp [tr, rap_pt]

/-- The Birman–Schwinger kernel between two lines whose angle has the sine `s`, on even functions. -/
def ker (s t : ℝ) : ℝ := s * cosh t / (π * (sinh t ^ 2 + s ^ 2))
def ker2 (s u v : ℝ) : ℝ := (ker s (v - u) + ker s (v + u)) / 2
def Kop (s : ℝ) (f : ℝ → ℝ) (u : ℝ) : ℝ := ∫ v, ker2 s u v * f v

lemma poisson_subst (hf : Nice volume f) (he : ∀ u, f (-u) = f u) {c s : ℝ} (hs : 0 < s) (hc : c ^ 2 = 1 - s ^ 2)
    (u : ℝ) : ∫ x, f (arsinh (sinh u * c + cosh u * x * s)) ∂cau = Kop s f u := by
  have hC := cosh_pos u
  --> hC : 0 < cosh u
  set φ : ℝ → ℝ := fun v => (sinh v - sinh u * c) / (cosh u * s) with hφ
  have hd (v) : HasDerivAt φ (cosh v / (cosh u * s)) v := ((hasDerivAt_sinh v).sub_const _).div_const _
  have hinv (v) : arsinh (sinh u * c + cosh u * φ v * s) = v := by
    conv_rhs => rw [← arsinh_sinh v]
    --> ⊢ arsinh (sinh u * c + cosh u * φ v * s) = arsinh (sinh v)
    congr 1; simp only [hφ]; field_simp; /-> ⊢ sinh u * c + (sinh v - sinh u * c) = sinh v -/ ring
  have hb : φ.Bijective := ⟨fun a b h => by rw [← hinv a, h, hinv], fun x =>
    ⟨arsinh (sinh u * c + cosh u * x * s), by simp only [hφ, sinh_arsinh]; field_simp; /-> x : ℝ  ⊢ sinh u * c + cosh u * x * s - sinh u * c = cosh u * x * s -/ ring⟩⟩
  set G : ℝ → ℝ := fun v => s * cosh u * cosh v / (π * ((cosh u * s) ^ 2 + (sinh v - sinh u * c) ^ 2)) * f v with hG
  set F : ℝ → ℝ := fun x => (π * (1 + x ^ 2))⁻¹ * f (arsinh (sinh u * c + cosh u * x * s)) with hF
  have key : (fun v => |cosh v / (cosh u * s)| • F (φ v)) = G := by
    ext v
    --> v : ℝ  ⊢ |cosh v / (cosh u * s)| • F (φ v) = G v
    simp only [hF, hinv, hG, smul_eq_mul]
    --> ⊢ |cosh v / (cosh u * s)| * ((π * (1 + φ v ^ 2))⁻¹ * f v) = s * cosh u * cosh v / (π * ((cosh u * s) ^ 2 + (sinh v - sinh u * c) ^ 2)) * f v
    rw [abs_of_pos (by have := cosh_pos v; /-> this : 0 < cosh v  ⊢ 0 < cosh v / (cosh u * s) -/ positivity)]
    --> ⊢ cosh v / (cosh u * s) * ((π * (1 + φ v ^ 2))⁻¹ * f v) = …
    simp only [hφ]; /-> ⊢ cosh v / (cosh u * s) * ((π * (1 + ((sinh v - sinh u * c) / (cosh u * s)) ^ 2))⁻¹ * f v) = … -/ field_simp
  have hFi : Integrable F := by
    obtain ⟨C, hC⟩ := hf.bdd
    --> C : ℝ;  hC : ∀ (x : ℝ), |f x| ≤ C
    simp only [hF, mul_inv]
    --> ⊢ Integrable (fun x => π⁻¹ * (1 + x ^ 2)⁻¹ * f (arsinh (sinh u * c + cosh u * x * s))) volume
    exact (integrable_inv_one_add_sq.const_mul _).mul_bdd
      (hf.meas.comp (continuous_arsinh.comp (by fun_prop)).measurable).aestronglyMeasurable (.of_forall fun _ => hC _)
  have hGi : Integrable G := by
    have := integrableOn_image_iff_integrableOn_abs_deriv_smul MeasurableSet.univ
      (fun x _ => (hd x).hasDerivWithinAt) hb.1.injOn F
    --> this : IntegrableOn F (φ '' univ) volume ↔ IntegrableOn (fun x => |cosh x / (cosh u * s)| • F (φ x)) univ volume
    rw [key] at this
    --> this : IntegrableOn F (φ '' univ) volume ↔ IntegrableOn G univ volume
    simpa using this.1 hFi.integrableOn
  rw [integral_cau, integral_subst hd hb F, key]
  --> ⊢ integral volume G = Kop s f u
  have : ∫ v, G v = ∫ v, (G v + G (-v)) / 2 := by
    rw [integral_div, integral_add hGi hGi.comp_neg, integral_neg_eq_self]; /-> ⊢ ∫ (v : ℝ), G v = ((∫ (a : ℝ), G a) + ∫ (x : ℝ), G x) / 2 -/ ring
  rw [this, Kop]
  --> ⊢ ∫ (v : ℝ), (G v + G (-v)) / 2 = ∫ (v : ℝ), ker2 s u v * f v
  congr 1; ext v
  --> v : ℝ  ⊢ (G v + G (-v)) / 2 = ker2 s u v * f v
  have hc1 : |c| < 1 := (sq_lt_one_iff_abs_lt_one c).1 (by nlinarith)
  obtain ⟨c1, c2⟩ := abs_lt.1 hc1
  --> c1 : -1 < c;  c2 : c < 1
  have h1 := one_le_cosh (v - u)
  --> h1 : 1 ≤ cosh (v - u)
  have h2 := one_le_cosh (v + u)
  --> h2 : 1 ≤ cosh (v + u)
  have e0 (t) : sinh t ^ 2 + s ^ 2 = (cosh t - c) * (cosh t + c) := by linear_combination hc - cosh_sq t
  have e1 (v) : (cosh u * s) ^ 2 + (sinh v - sinh u * c) ^ 2 = (cosh (v - u) - c) * (cosh (v + u) + c) := by
    rw [cosh_sub, cosh_add]
    --> ⊢ … = (cosh v * cosh u - sinh v * sinh u - c) * (cosh v * cosh u + sinh v * sinh u + c)
    linear_combination (cosh u ^ 2) * hc - (cosh u ^ 2) * cosh_sq v - (sinh v ^ 2 + c ^ 2) * cosh_sq u
  have e2 : s * cosh u * cosh v = s * (cosh (v - u) + cosh (v + u)) / 2 := by rw [cosh_sub, cosh_add]; /-> ⊢ s * cosh u * cosh v = s * (cosh v * cosh u - sinh v * sinh u + (cosh v * cosh u + sinh v * sinh u)) / 2 -/ ring
  simp only [hG, e1, ker2, ker, e0, he, cosh_neg, e2, show -v - u = -(v + u) by ring, show -v + u = -(v - u) by ring]
  --> ⊢ (s * (cosh (v - u) + cosh (v + u)) / 2 / (π * ((cosh (v - u) - c) * (cosh (v + u) + c))) * f v + s * (cosh (v - u) + cosh (v + u)) / 2 / (π * ((cosh (v + u) - c) * (cosh (v - u) + c))) * f v) / 2 = (s * cosh (v - u) / (π * ((cosh (v - u) - c) * (cosh (v - u) + c))) + s * cosh (v + u) / (π * ((cosh (v + u) - c) * (cosh (v + u) + c)))) / 2 * f v
  have : cosh (v - u) - c ≠ 0 := by linarith
  have : cosh (v - u) + c ≠ 0 := by linarith
  have : cosh (v + u) - c ≠ 0 := by linarith
  have : cosh (v + u) + c ≠ 0 := by linarith
  field_simp; /-> ⊢ (cosh (v - u) + cosh (v + u)) * f v * ((cosh (v + u) - c) * (cosh (v - u) + c) + (cosh (v - u) - c) * (cosh (v + u) + c)) = 2 * f v * (cosh (v - u) * (cosh (v + u) + c) * (cosh (v + u) - c) + cosh (v + u) * (cosh (v - u) - c) * (cosh (v - u) + c)) -/ ring

lemma tr_rap (hf : Nice volume f) (he : ∀ u, f (-u) = f u) {ω ω' s : ℝ} (hs : 0 < s)
    (h : sin (ω' - ω) = s ∨ sin (ω' - ω) = -s) : tr ω (fun ξ => f (rap ω' ξ)) = Kop s f := by
  ext u
  --> u : ℝ  ⊢ tr ω (fun ξ => f (rap ω' ξ)) u = Kop s f u
  have hc : cos (ω' - ω) ^ 2 = 1 - s ^ 2 := by rw [cos_sq']; /-> ⊢ 1 - sin (ω' - ω) ^ 2 = 1 - s ^ 2 -/ rcases h with h | h <;> simp [h]
  rw [← poisson_subst hf he hs hc]
  --> ⊢ tr ω (fun ξ => f (rap ω' ξ)) u = ∫ (x : ℝ), f (arsinh (sinh u * cos (ω' - ω) + cosh u * x * s)) ∂cau
  simp only [tr, rap_pt]
  --> ⊢ ∫ (s : ℝ), f (arsinh (sinh u * cos (ω' - ω) + cosh u * s * sin (ω' - ω))) ∂cau = …
  rcases h with h | h
  --> h : sin (ω' - ω) = s
  · rw [h]
  --> h : sin (ω' - ω) = -s
  · rw [h, ← integral_cau_neg]; /-> ⊢ ∫ (s_1 : ℝ), f (arsinh (sinh u * cos (ω' - ω) + cosh u * -s_1 * -s)) ∂cau = … -/ simp

/-- Unchanged by exchanging the electrons, and by reflection. -/
def Sym (Ξ : ℂ → ℝ) : Prop := ∀ x y : ℝ, Ξ ⟨-x, y⟩ = Ξ ⟨x, y⟩ ∧ Ξ ⟨x, -y⟩ = Ξ ⟨x, y⟩

lemma Sym.tr_even (h : Sym Ξ) (ω u : ℝ) : tr ω Ξ (-u) = tr ω Ξ u := by
  rw [tr, tr, ← integral_cau_neg]
  --> ⊢ ∫ (s : ℝ), Ξ (pt ω (-u) (-s)) ∂cau = ∫ (s : ℝ), Ξ (pt ω u s) ∂cau
  congr 1; ext s
  --> s : ℝ  ⊢ Ξ (pt ω (-u) (-s)) = Ξ (pt ω u s)
  refine Eq.trans ?_ (((h _ _).1.trans (h (pt ω u s).re (pt ω u s).im).2))
  --> ⊢ Ξ (pt ω (-u) (-s)) = Ξ { re := -(pt ω u s).re, im := -(pt ω u s).im }
  congr 1; /-> ⊢ pt ω (-u) (-s) = { re := -(pt ω u s).re, im := -(pt ω u s).im } -/ apply Complex.ext <;> simp [pt] <;> ring

lemma Sym.tr_neg (h : Sym Ξ) (ω : ℝ) : tr (-ω) Ξ = tr ω Ξ := by
  ext u
  --> u : ℝ  ⊢ tr (-ω) Ξ u = tr ω Ξ u
  rw [tr, tr, ← integral_cau_neg]
  --> ⊢ ∫ (s : ℝ), Ξ (pt (-ω) u (-s)) ∂cau = ∫ (s : ℝ), Ξ (pt ω u s) ∂cau
  congr 1; ext s
  --> s : ℝ  ⊢ Ξ (pt (-ω) u (-s)) = Ξ (pt ω u s)
  refine Eq.trans ?_ (h (pt ω u s).re (pt ω u s).im).2
  --> ⊢ Ξ (pt (-ω) u (-s)) = Ξ { re := (pt ω u s).re, im := -(pt ω u s).im }
  congr 1; apply Complex.ext <;> simp [pt, dir]; /-> ⊢ -(cos ω * (cosh u * s)) + -(sin ω * sinh u) = -(sin ω * sinh u) + -(cos ω * (cosh u * s)) -/ ring

end Trion
end

/-! ## The skeleton form, the Birman–Schwinger inequality and Temple's argument -/
noncomputable section
namespace Trion
open MeasureTheory Real Set Filter Topology

def pot (ω : ℝ) (Ξ Ψ : ℂ → ℝ) : ℝ := dot volume (fun u => tr ω Ξ u / cosh u) (tr ω Ψ)

/-- The form of `H - E`, with the electron-hole lines at angles `±σ`. -/
def form (σ g1 g0 : ℝ) (Ξ Ψ : ℂ → ℝ) : ℝ :=
  dot mu Ξ Ψ + g1 * (pot σ Ξ Ψ + pot (-σ) Ξ Ψ) + g0 * pot (π / 2) Ξ Ψ

/-- The free resolvent, applied to charges on the three lines. -/
def state (σ : ℝ) (f f0 : ℝ → ℝ) : ℂ → ℝ := fun ξ => f (rap σ ξ) + f (rap (-σ) ξ) + f0 (rap (π / 2) ξ)

def Positive (σ g1 g0 : ℝ) : Prop := ∀ Ξ, Nice mu Ξ → Sym Ξ → 0 ≤ form σ g1 g0 Ξ Ξ

/-- The form has at most one negative direction among symmetric states. -/
def Gap (σ g1 g0 : ℝ) : Prop := ∃ ℓ : (ℂ → ℝ) → ℝ,
  (∀ Ξ Ψ c, Nice mu Ξ → Nice mu Ψ → ℓ (fun ξ => Ξ ξ + c * Ψ ξ) = ℓ Ξ + c * ℓ Ψ) ∧
  ∀ Ξ, Nice mu Ξ → Sym Ξ → ℓ Ξ = 0 → 0 ≤ form σ g1 g0 Ξ Ξ

variable {Ξ Ψ : ℂ → ℝ} {f f0 : ℝ → ℝ} {σ g1 g0 : ℝ}

lemma pot_comm (ω : ℝ) (Ξ Ψ : ℂ → ℝ) : pot ω Ξ Ψ = pot ω Ψ Ξ := by
  unfold pot dot; congr 1; ext u; /-> u : ℝ  ⊢ (fun u => tr ω Ξ u / cosh u) u * tr ω Ψ u = (fun u => tr ω Ψ u / cosh u) u * tr ω Ξ u -/ ring

lemma pot_nonneg (ω : ℝ) (Ξ : ℂ → ℝ) : 0 ≤ pot ω Ξ Ξ :=
  integral_nonneg fun u => by
    --> ⊢ 0 u ≤ (fun u => tr ω Ξ u / cosh u) u * tr ω Ξ u
    simp only [Pi.zero_apply, div_mul_eq_mul_div]; /-> ⊢ 0 ≤ tr ω Ξ u * tr ω Ξ u / cosh u -/ exact div_nonneg (mul_self_nonneg _) (cosh_pos u).le

lemma pot_le (h : Nice mu Ξ) (ω : ℝ) : pot ω Ξ Ξ ≤ dot mu Ξ Ξ :=
  (integral_mono ((h.tr ω).div_cosh.mul (h.tr ω)) ((h.tr ω).mul (h.tr ω)) fun u => by
    --> ⊢ tr ω Ξ u / cosh u * tr ω Ξ u ≤ tr ω Ξ u * tr ω Ξ u
    simp only [div_mul_eq_mul_div]; exact div_le_self (mul_self_nonneg _) (one_le_cosh u)).trans (bessel h ω)

lemma pot_expand (h : Nice mu Ξ) (h' : Nice mu Ψ) (ω c : ℝ) :
    pot ω (fun ξ => Ξ ξ + c * Ψ ξ) (fun ξ => Ξ ξ + c * Ψ ξ) = pot ω Ξ Ξ + 2 * c * pot ω Ψ Ξ + c ^ 2 * pot ω Ψ Ψ := by
  have := pot_comm ω Ξ Ψ
  --> this : pot ω Ξ Ψ = pot ω Ψ Ξ
  unfold pot at *
  --> this : dot volume (fun u => tr ω Ξ u / cosh u) (tr ω Ψ) = dot volume (fun u => tr ω Ψ u / cosh u) (tr ω Ξ)
  --> ⊢ dot volume (fun u => tr ω (fun ξ => Ξ ξ + c * Ψ ξ) u / cosh u) (tr ω fun ξ => Ξ ξ + c * Ψ ξ) = dot volume (fun u => tr ω Ξ u / cosh u) (tr ω Ξ) + 2 * c * dot volume (fun u => tr ω Ψ u / cosh u) (tr ω Ξ) + c ^ 2 * dot volume (fun u => tr ω Ψ u / cosh u) (tr ω Ψ)
  simp only [tr_add h (h'.smul c), tr_smul, add_div, mul_div_assoc]
  --> ⊢ (dot volume (fun u => tr ω Ξ u / cosh u + c * (tr ω Ψ u / cosh u)) fun u => tr ω Ξ u + c * tr ω Ψ u) = …
  rw [dot_expand (h.tr ω).div_cosh (h'.tr ω).div_cosh (h.tr ω) (h'.tr ω), this]; /-> ⊢ … + c * (… + dot volume (fun u => tr ω Ψ u / cosh u) (tr ω Ξ)) + … = dot volume (fun u => tr ω Ξ u / cosh u) (tr ω Ξ) + 2 * c * dot volume (fun u => tr ω Ψ u / cosh u) (tr ω Ξ) + c ^ 2 * dot volume (fun u => tr ω Ψ u / cosh u) (tr ω Ψ) -/ ring

lemma form_expand (h : Nice mu Ξ) (h' : Nice mu Ψ) (σ g1 g0 c : ℝ) :
    form σ g1 g0 (fun ξ => Ξ ξ + c * Ψ ξ) (fun ξ => Ξ ξ + c * Ψ ξ) =
      form σ g1 g0 Ξ Ξ + 2 * c * form σ g1 g0 Ψ Ξ + c ^ 2 * form σ g1 g0 Ψ Ψ := by
  simp only [form, pot_expand h h', dot_expand h h' h h', dot_comm mu Ξ Ψ]; ring

lemma Positive.mono {g1' g0' : ℝ} (h : Positive σ g1 g0) (h1 : g1 ≤ g1') (h0 : g0 ≤ g0') : Positive σ g1' g0' :=
  fun Ξ hn hs => (h Ξ hn hs).trans (by
    --> ⊢ form σ g1 g0 Ξ Ξ ≤ form σ g1' g0' Ξ Ξ
    have := pot_nonneg σ Ξ; have := pot_nonneg (-σ) Ξ; have := pot_nonneg (π / 2) Ξ
    --> this✝¹ : 0 ≤ pot σ Ξ Ξ;  this✝ : 0 ≤ pot (-σ) Ξ Ξ;  this : 0 ≤ pot (π / 2) Ξ Ξ
    unfold form; /-> ⊢ dot mu Ξ Ξ + g1 * (pot σ Ξ Ξ + pot (-σ) Ξ Ξ) + g0 * pot (π / 2) Ξ Ξ ≤ dot mu Ξ Ξ + g1' * (pot σ Ξ Ξ + pot (-σ) Ξ Ξ) + g0' * pot (π / 2) Ξ Ξ -/ gcongr)

lemma nice_state (hf : Nice volume f) (h0 : Nice volume f0) (σ : ℝ) : Nice mu (state σ f f0) :=
  ((hf.rap _).add (hf.rap _)).add (h0.rap _)

lemma sym_state (he : ∀ u, f (-u) = f u) (h0 : ∀ u, f0 (-u) = f0 u) (σ : ℝ) : Sym (state σ f f0) := by
  intro x y
  --> x y : ℝ
  --> ⊢ state σ f f0 { re := -x, im := y } = state σ f f0 { re := x, im := y } ∧ state σ f f0 { re := x, im := -y } = state σ f f0 { re := x, im := y }
  have e {a b : ℝ} (h : -a = b) : f (arsinh a) = f (arsinh b) := by rw [← h, arsinh_neg, he]
  simp only [state, rap, cos_neg, sin_neg]
  constructor <;> rw [add_comm (f _)] <;>
    exact congrArg₂ _ (congrArg₂ _ (by first | exact e (by ring1) | ring_nf) (by first | exact e (by ring1) | ring_nf)) (by simp [h0])

lemma dot_state (hf : Nice volume f) (h0 : Nice volume f0) (h : Nice mu Ξ) (hs : Sym Ξ) (σ : ℝ) :
    dot mu (state σ f f0) Ξ = 2 * dot volume f (tr σ Ξ) + dot volume f0 (tr (π / 2) Ξ) := by
  unfold state
  --> ⊢ dot mu (fun ξ => f (rap σ ξ) + f (rap (-σ) ξ) + f0 (rap (π / 2) ξ)) Ξ = …
  rw [dot_add ((hf.rap _).add (hf.rap _)) (h0.rap _) h, dot_add (hf.rap _) (hf.rap _) h,
    dot_rap hf h, dot_rap hf h, dot_rap h0 h, hs.tr_neg]; /-> ⊢ dot volume f (tr σ Ξ) + dot volume f (tr σ Ξ) + dot volume f0 (tr (π / 2) Ξ) = … -/ ring

lemma tr_state (hf : Nice volume f) (h0 : Nice volume f0) (he : ∀ u, f (-u) = f u) (he0 : ∀ u, f0 (-u) = f0 u)
    (hσ : σ ∈ Ioo 0 (π / 4)) :
    tr σ (state σ f f0) = (fun u => f u + Kop (cos (π / 2 - 2 * σ)) f u + Kop (cos σ) f0 u) ∧
    tr (π / 2) (state σ f f0) = fun u => Kop (cos σ) f u + Kop (cos σ) f u + f0 u := by
  obtain ⟨a, b⟩ := hσ
  --> a : 0 < σ;  b : σ < π / 4
  have c1 : 0 < cos σ := cos_pos_of_mem_Ioo ⟨by linarith, by linarith⟩
  have c2 : 0 < cos (π / 2 - 2 * σ) := cos_pos_of_mem_Ioo ⟨by linarith, by linarith⟩
  unfold state
  --> ⊢ ((tr σ fun ξ => f (rap σ ξ) + f (rap (-σ) ξ) + f0 (rap (π / 2) ξ)) = …) ∧ (tr (π / 2) fun ξ => f (rap σ ξ) + f (rap (-σ) ξ) + f0 (rap (π / 2) ξ)) = …
  simp only [tr_add ((hf.rap _).add (hf.rap _)) (h0.rap _), tr_add (hf.rap _) (hf.rap _), tr_rap_self]
  --> ⊢ ((fun u => f u + tr σ (fun ξ => f (rap (-σ) ξ)) u + tr σ (fun ξ => f0 (rap (π / 2) ξ)) u) = …) ∧ (fun u => tr (π / 2) (fun ξ => f (rap σ ξ)) u + tr (π / 2) (fun ξ => f (rap (-σ) ξ)) u + f0 u) = …
  rw [tr_rap (ω := σ) hf he c2 (.inr (by rw [cos_pi_div_two_sub, ← sin_neg]; congr 1; /-> ⊢ -σ - σ = -(2 * σ) -/ ring)),
    tr_rap (ω := σ) h0 he0 c1 (.inl (sin_pi_div_two_sub σ)),
    tr_rap (ω' := σ) hf he c1 (.inr (sin_sub_pi_div_two σ)),
    tr_rap (ω' := -σ) hf he c1 (.inr (by rw [sin_sub_pi_div_two, cos_neg]))]
  --> ⊢ ((fun u => …) = fun u => f u + Kop (cos (π / 2 - 2 * σ)) f u + Kop (cos σ) f0 u) ∧ (fun u => …) = fun u => Kop (cos σ) f u + Kop (cos σ) f u + f0 u
  exact ⟨rfl, rfl⟩

/-- The residual of the skeleton equation on one line. -/
def resid (f : ℝ → ℝ) (g : ℝ) (t : ℝ → ℝ) : ℝ → ℝ := fun u => f u + g * (t u / cosh u)

lemma Nice.resid {t : ℝ → ℝ} (hf : Nice volume f) (g : ℝ) (ht : Nice volume t) : Nice volume (resid f g t) :=
  hf.add (ht.div_cosh.smul g)

lemma form_state (hf : Nice volume f) (h0 : Nice volume f0) (hS : Sym (state σ f f0)) (h : Nice mu Ξ) (hs : Sym Ξ) :
    form σ g1 g0 (state σ f f0) Ξ = 2 * dot volume (resid f g1 (tr σ (state σ f f0))) (tr σ Ξ) +
      dot volume (resid f0 g0 (tr (π / 2) (state σ f f0))) (tr (π / 2) Ξ) := by
  have hn := nice_state hf h0 σ
  --> hn : Nice mu (state σ f f0)
  unfold resid
  --> ⊢ form σ g1 g0 (state σ f f0) Ξ = 2 * dot volume (fun u => f u + g1 * (tr σ (state σ f f0) u / cosh u)) (tr σ Ξ) + dot volume (fun u => f0 u + g0 * (tr (π / 2) (state σ f f0) u / cosh u)) (tr (π / 2) Ξ)
  rw [form, dot_state hf h0 h hs, dot_add hf ((hn.tr _).div_cosh.smul _) (h.tr _),
    dot_add h0 ((hn.tr _).div_cosh.smul _) (h.tr _), dot_smul, dot_smul]
  --> ⊢ 2 * dot volume f (tr σ Ξ) + dot volume f0 (tr (π / 2) Ξ) + g1 * (pot σ (state σ f f0) Ξ + pot (-σ) (state σ f f0) Ξ) + g0 * pot (π / 2) (state σ f f0) Ξ = 2 * (dot volume f (tr σ Ξ) + g1 * dot volume (fun x => tr σ (state σ f f0) x / cosh x) (tr σ Ξ)) + (dot volume f0 (tr (π / 2) Ξ) + g0 * dot volume (fun x => tr (π / 2) (state σ f f0) x / cosh x) (tr (π / 2) Ξ))
  simp only [pot, hs.tr_neg, hS.tr_neg]; /-> ⊢ … + g1 * (dot volume (fun u => tr σ (state σ f f0) u / cosh u) (tr σ Ξ) + dot volume (fun u => tr σ (state σ f f0) u / cosh u) (tr σ Ξ)) + g0 * dot volume (fun u => tr (π / 2) (state σ f f0) u / cosh u) (tr (π / 2) Ξ) = 2 * (dot volume f (tr σ Ξ) + g1 * dot volume (fun u => tr σ (state σ f f0) u / cosh u) (tr σ Ξ)) + … -/ ring

/-- The trial state's energy, less `η` times its squared residual. -/
def merit (σ g1 g0 η : ℝ) (f f0 : ℝ → ℝ) : ℝ :=
  let r := resid f g1 (tr σ (state σ f f0))
  let r0 := resid f0 g0 (tr (π / 2) (state σ f f0))
  form σ g1 g0 (state σ f f0) (state σ f f0) - η * (2 * dot volume r r + dot volume r0 r0)

theorem temple {G1 G0 u1 u0 δ : ℝ} (hf : Nice volume f) (h0 : Nice volume f0) (hS : Sym (state σ f f0))
    (hδ : 0 < δ) (hδ1 : δ ≤ 1) (hgap : Gap σ G1 G0) (hG1 : (1 - δ) * G1 ≤ g1) (hG0 : (1 - δ) * G0 ≤ g0)
    (hU1 : (1 - δ) * G1 ≤ u1) (hU0 : (1 - δ) * G0 ≤ u0)
    (hup : merit σ u1 u0 0 f f0 < 0) (hlo : 0 ≤ merit σ g1 g0 (3 / δ) f f0) : Positive σ g1 g0 := by
  obtain ⟨ℓ, hlin, hpos⟩ := hgap
  --> ℓ : (ℂ → ℝ) → ℝ
  --> hlin : ∀ (Ξ Ψ : ℂ → ℝ) (c : ℝ), Nice mu Ξ → Nice mu Ψ → (ℓ fun ξ => Ξ ξ + c * Ψ ξ) = ℓ Ξ + c * ℓ Ψ
  --> hpos : ∀ (Ξ : ℂ → ℝ), Nice mu Ξ → Sym Ξ → ℓ Ξ = 0 → 0 ≤ form σ G1 G0 Ξ Ξ
  have coercive {a b : ℝ} (ha : (1 - δ) * G1 ≤ a) (hb : (1 - δ) * G0 ≤ b) {Ξ} (hn : Nice mu Ξ) (hs : Sym Ξ)
      (hl : ℓ Ξ = 0) : δ * dot mu Ξ Ξ ≤ form σ a b Ξ Ξ := by
    have := mul_nonneg (sub_nonneg.2 hδ1) (hpos Ξ hn hs hl)
    --> this : 0 ≤ (1 - δ) * form σ G1 G0 Ξ Ξ
    have h1 := mul_le_mul_of_nonneg_right ha (add_nonneg (pot_nonneg σ Ξ) (pot_nonneg (-σ) Ξ))
    --> h1 : (1 - δ) * G1 * (pot σ Ξ Ξ + pot (-σ) Ξ Ξ) ≤ a * (pot σ Ξ Ξ + pot (-σ) Ξ Ξ)
    have h2 := mul_le_mul_of_nonneg_right hb (pot_nonneg (π / 2) Ξ)
    --> h2 : (1 - δ) * G0 * pot (π / 2) Ξ Ξ ≤ b * pot (π / 2) Ξ Ξ
    unfold form at *; /-> hpos : ∀ (Ξ : ℂ → ℝ), Nice mu Ξ → Sym Ξ → ℓ Ξ = 0 → 0 ≤ dot mu Ξ Ξ + G1 * (pot σ Ξ Ξ + pot (-σ) Ξ Ξ) + G0 * pot (π / 2) Ξ Ξ;  this : 0 ≤ (1 - δ) * (dot mu Ξ Ξ + G1 * (pot σ Ξ Ξ + pot (-σ) Ξ Ξ) + G0 * pot (π / 2) Ξ Ξ)  ⊢ δ * dot mu Ξ Ξ ≤ dot mu Ξ Ξ + a * (pot σ Ξ Ξ + pot (-σ) Ξ Ξ) + b * pot (π / 2) Ξ Ξ -/ linarith
  have hN := nice_state hf h0 σ
  --> hN : Nice mu (state σ f f0)
  have hne : ℓ (state σ f f0) ≠ 0 := fun h => by
    --> h : ℓ (state σ f f0) = 0  ⊢ False
    have := coercive hU1 hU0 hN hS h
    --> this : δ * dot mu (state σ f f0) (state σ f f0) ≤ form σ u1 u0 (state σ f f0) (state σ f f0)
    have := mul_nonneg hδ.le (dot_nonneg mu (state σ f f0))
    --> this : 0 ≤ δ * dot mu (state σ f f0) (state σ f f0)
    simp only [merit, zero_mul] at hup; /-> hup : form σ u1 u0 (state σ f f0) (state σ f f0) - 0 < 0 -/ linarith
  intro Ξ hn hs
  --> Ξ : ℂ → ℝ;  hn : Nice mu Ξ;  hs : Sym Ξ  ⊢ 0 ≤ form σ g1 g0 Ξ Ξ
  set c := ℓ Ξ / ℓ (state σ f f0) with hc
  set Ψ := fun ξ => Ξ ξ + -c * state σ f f0 ξ with hΨ
  have hn' : Nice mu Ψ := hn.add (hN.smul _)
  have hs' : Sym Ψ := fun x y => by simp only [hΨ, hs x y, hS x y, and_self]
  have h1 := coercive hG1 hG0 hn' hs' (by rw [hΨ, hlin _ _ _ hn hN, hc]; field_simp; /-> ⊢ ℓ Ξ * (1 + -1) = 0 -/ ring)
  --> h1 : δ * dot mu Ψ Ψ ≤ form σ g1 g0 Ψ Ψ
  rw [show Ξ = fun ξ => Ψ ξ + c * state σ f f0 ξ by ext; simp [hΨ], form_expand hn' hN, form_state hf h0 hS hn' hs']
  --> ⊢ 0 ≤ form σ g1 g0 Ψ Ψ + 2 * c * (2 * dot volume (resid f g1 (tr σ (state σ f f0))) (tr σ Ψ) + dot volume (resid f0 g0 (tr (π / 2) (state σ f f0))) (tr (π / 2) Ψ)) + c ^ 2 * form σ g1 g0 (state σ f f0) (state σ f f0)
  have b1 := bessel hn' σ
  --> b1 : dot volume (tr σ Ψ) (tr σ Ψ) ≤ dot mu Ψ Ψ
  have b0 := bessel hn' (π / 2)
  --> b0 : dot volume (tr (π / 2) Ψ) (tr (π / 2) Ψ) ≤ dot mu Ψ Ψ
  have s1 := dot_square (hn'.tr σ) (hf.resid g1 (hN.tr σ)) (c * (3 / δ))
  --> s1 : 0 ≤ dot volume (tr σ Ψ) (tr σ Ψ) + 2 * (c * (3 / δ)) * dot volume (resid f g1 (tr σ (state σ f f0))) (tr σ Ψ) + (c * (3 / δ)) ^ 2 * dot volume (resid f g1 (tr σ (state σ f f0))) (resid f g1 (tr σ (state σ f f0)))
  have s0 := dot_square (hn'.tr (π / 2)) (h0.resid g0 (hN.tr (π / 2))) (c * (3 / δ))
  --> s0 : 0 ≤ dot volume (tr (π / 2) Ψ) (tr (π / 2) Ψ) + 2 * (c * (3 / δ)) * dot volume (resid f0 g0 (tr (π / 2) (state σ f f0))) (tr (π / 2) Ψ) + (c * (3 / δ)) ^ 2 * dot volume (resid f0 g0 (tr (π / 2) (state σ f f0))) (resid f0 g0 (tr (π / 2) (state σ f f0)))
  have key {T N X R : ℝ} (b : T ≤ N) (s : 0 ≤ T + 2 * (c * (3 / δ)) * X + (c * (3 / δ)) ^ 2 * R) :
      0 ≤ δ / 3 * N + 2 * c * X + c ^ 2 * (3 / δ * R) := by
    have : 0 ≤ δ / 3 * (N + 2 * (c * (3 / δ)) * X + (c * (3 / δ)) ^ 2 * R) :=
      mul_nonneg (by positivity) (by linarith)
    refine this.trans_eq ?_; /-> ⊢ δ / 3 * (N + 2 * (c * (3 / δ)) * X + (c * (3 / δ)) ^ 2 * R) = δ / 3 * N + 2 * c * X + c ^ 2 * (3 / δ * R) -/ field_simp
  have := mul_nonneg (sq_nonneg c) hlo
  --> this : 0 ≤ c ^ 2 * merit σ g1 g0 (3 / δ) f f0
  simp only [merit] at this
  --> this : 0 ≤ c ^ 2 * (form σ g1 g0 (state σ f f0) (state σ f f0) - 3 / δ * (2 * dot volume (resid f g1 (tr σ (state σ f f0))) (resid f g1 (tr σ (state σ f f0))) + dot volume (resid f0 g0 (tr (π / 2) (state σ f f0))) (resid f0 g0 (tr (π / 2) (state σ f f0)))))
  linarith [key b1 s1, key b0 s0]

/-- The Birman–Schwinger inequality: any charges bound the free part of the form from below. -/
theorem birman_schwinger (hf : Nice volume f) (h0 : Nice volume f0) (he : ∀ u, f (-u) = f u)
    (he0 : ∀ u, f0 (-u) = f0 u) (hσ : σ ∈ Ioo 0 (π / 4)) (h : Nice mu Ξ) (hs : Sym Ξ) :
    4 * dot volume f (tr σ Ξ) + 2 * dot volume f0 (tr (π / 2) Ξ) - 2 * dot volume f f - dot volume f0 f0
      - 2 * dot volume f (Kop (cos (π / 2 - 2 * σ)) f) - 4 * dot volume f (Kop (cos σ) f0) ≤ dot mu Ξ Ξ := by
  have hN := nice_state hf h0 σ
  --> hN : Nice mu (state σ f f0)
  have := dot_square h hN (-1)
  --> this : 0 ≤ dot mu Ξ Ξ + 2 * -1 * dot mu (state σ f f0) Ξ + (-1) ^ 2 * dot mu (state σ f f0) (state σ f f0)
  obtain ⟨t1, t0⟩ := tr_state hf h0 he he0 hσ
  --> t1 : tr σ (state σ f f0) = fun u => f u + Kop (cos (π / 2 - 2 * σ)) f u + Kop (cos σ) f0 u
  --> t0 : tr (π / 2) (state σ f f0) = fun u => Kop (cos σ) f u + Kop (cos σ) f u + f0 u
  rw [dot_state hf h0 h hs, dot_state hf h0 hN (sym_state he he0 σ), t1, t0] at this
  --> this : 0 ≤ dot mu Ξ Ξ + 2 * -1 * (2 * dot volume f (tr σ Ξ) + dot volume f0 (tr (π / 2) Ξ)) + (-1) ^ 2 * ((2 * dot volume f fun u => f u + Kop (cos (π / 2 - 2 * σ)) f u + Kop (cos σ) f0 u) + dot volume f0 fun u => Kop (cos σ) f u + Kop (cos σ) f u + f0 u)
  obtain ⟨a, b⟩ := hσ
  --> a : 0 < σ;  b : σ < π / 4
  have c1 : 0 < cos σ := cos_pos_of_mem_Ioo ⟨by linarith, by linarith⟩
  have c2 : 0 < cos (π / 2 - 2 * σ) := cos_pos_of_mem_Ioo ⟨by linarith, by linarith⟩
  have e1 := tr_rap hf he c1 (.inr (sin_sub_pi_div_two σ))
  --> e1 : (tr (π / 2) fun ξ => f (rap σ ξ)) = Kop (cos σ) f
  have e2 := tr_rap h0 he0 c1 (.inl (sin_pi_div_two_sub σ))
  --> e2 : (tr σ fun ξ => f0 (rap (π / 2) ξ)) = Kop (cos σ) f0
  have e3 := tr_rap hf he c2 (.inl (sin_pi_div_two_sub _))
  --> e3 : (tr (π / 2 - 2 * σ) fun ξ => f (rap (π / 2) ξ)) = Kop (cos (π / 2 - 2 * σ)) f
  have n1 := e1 ▸ (hf.rap _).tr _
  --> n1 : Nice volume (Kop (cos σ) f)
  have n2 := e2 ▸ (h0.rap _).tr _
  --> n2 : Nice volume (Kop (cos σ) f0)
  have n3 := e3 ▸ (hf.rap _).tr _
  --> n3 : Nice volume (Kop (cos (π / 2 - 2 * σ)) f)
  have sy : dot volume f0 (Kop (cos σ) f) = dot volume f (Kop (cos σ) f0) := by
    rw [← e1, ← e2, ← dot_rap h0 (hf.rap _), ← dot_rap hf (h0.rap _), dot_comm]
  rw [dot_comm volume f (fun u => _ + _), dot_comm volume f0 (fun u => _ + _), dot_add (hf.add n3) n2 hf,
    dot_add hf n3 hf, dot_add (n1.add n1) h0 h0, dot_add n1 n1 h0] at this
  --> this : 0 ≤ … + (-1) ^ 2 * (2 * (dot volume f f + dot volume (Kop (cos (π / 2 - 2 * σ)) f) f + dot volume (Kop (cos σ) f0) f) + (dot volume (Kop (cos σ) f) f0 + dot volume (Kop (cos σ) f) f0 + dot volume f0 f0))
  simp only [dot_comm volume (Kop _ _)] at this
  --> this : 0 ≤ … + (-1) ^ 2 * (2 * (dot volume f f + dot volume f (Kop (cos (π / 2 - 2 * σ)) f) + dot volume f (Kop (cos σ) f0)) + (dot volume f0 (Kop (cos σ) f) + dot volume f0 (Kop (cos σ) f) + dot volume f0 f0))
  linarith

end Trion
end

/-! ## From the plane of relative positions to momentum space -/
noncomputable section
namespace Trion
open MeasureTheory Real Set Filter Topology FourierTransform SchwartzMap LineDeriv
open Complex (I)

section
variable {E : Type} [NormedAddCommGroup E] [NormedSpace ℝ E]

def kin (v : ℂ) (ψ : ℂ → E) : ℝ := ∫ z, ‖fderiv ℝ ψ z v‖ ^ 2
def line (ω : ℝ) (ψ : ℂ → E) : ℝ := ∫ t : ℝ, ‖ψ (t • dir ω)‖ ^ 2

/-- The form of `H - E` in scaled Jacobi coordinates, without the centre of mass. -/
def plane (σ g1 g0 : ℝ) (ψ : ℂ → E) : ℝ :=
  (kin 1 ψ + kin I ψ) / (4 * π ^ 2) + (∫ z, ‖ψ z‖ ^ 2) + (g1 * (line σ ψ + line (-σ) ψ) + g0 * line (π / 2) ψ) / π

lemma isometry_line (ω : ℝ) : Isometry fun t : ℝ => t • dir ω :=
  (LinearIsometry.toSpanSingleton ℝ ℂ (norm_dir ω)).isometry

def onLine (ω : ℝ) (ψ : 𝓢(ℂ, E)) : 𝓢(ℝ, E) :=
  compCLMOfAntilipschitz ℝ (g := fun t : ℝ => t • dir ω) (ContinuousLinearMap.toSpanSingleton ℝ (dir ω)).hasTemperateGrowth
    (isometry_line ω).antilipschitz ψ
end

def charge (l : ℂ →L[ℝ] ℝ) (Φ : ℂ → ℂ) : ℂ → ℝ := fun ξ => weight ξ * l (Φ ξ)

lemma schwartz_weight (Φ : 𝓢(ℂ, ℂ)) : ∃ C, ∀ ξ, weight ξ * ‖Φ ξ‖ ≤ C := by
  refine ⟨SchwartzMap.seminorm ℝ 0 0 Φ + SchwartzMap.seminorm ℝ 2 0 Φ, fun ξ => ?_⟩
  --> ξ : ℂ  ⊢ weight ξ * ‖Φ ξ‖ ≤ (SchwartzMap.seminorm ℝ 0 0) Φ + (SchwartzMap.seminorm ℝ 2 0) Φ
  rw [weight, add_mul, one_mul]
  --> ⊢ ‖Φ ξ‖ + ‖ξ‖ ^ 2 * ‖Φ ξ‖ ≤ (SchwartzMap.seminorm ℝ 0 0) Φ + (SchwartzMap.seminorm ℝ 2 0) Φ
  exact add_le_add (norm_le_seminorm ℝ Φ ξ) (norm_pow_mul_le_seminorm ℝ Φ 2 ξ)

lemma integrable_mu {f : ℂ → ℝ} : Integrable f mu ↔ Integrable fun ξ => (π * weight ξ)⁻¹ * f ξ := by
  rw [mu, integrable_withDensity_iff_integrable_smul' (by fun_prop) (.of_forall fun _ => ENNReal.ofReal_lt_top)]
  --> ⊢ Integrable (fun x => (ENNReal.ofReal (π * weight x)⁻¹).toReal • f x) volume ↔ …
  refine integrable_congr (.of_forall fun ξ => ?_)
  --> ξ : ℂ
  --> ⊢ (fun x => (ENNReal.ofReal (π * weight x)⁻¹).toReal • f x) ξ = (fun ξ => (π * weight ξ)⁻¹ * f ξ) ξ
  simp only; rw [ENNReal.toReal_ofReal (by have := weight_pos ξ; positivity)]; rfl

lemma nice_charge (l : ℂ →L[ℝ] ℝ) (Φ : 𝓢(ℂ, ℂ)) : Nice mu (charge l Φ) := by
  have hm : Measurable (charge l Φ) := by unfold charge; /-> ⊢ Measurable fun ξ => weight ξ * l (Φ ξ) -/ fun_prop
  obtain ⟨C, hC⟩ := schwartz_weight Φ
  --> C : ℝ;  hC : ∀ (ξ : ℂ), weight ξ * ‖Φ ξ‖ ≤ C
  have hb (ξ) : |charge l Φ ξ| ≤ ‖l‖ * C := by
    have := weight_pos ξ
    --> this : 0 < weight ξ
    rw [charge, abs_mul, abs_of_pos this]
    --> ⊢ weight ξ * |l (Φ ξ)| ≤ ‖l‖ * C
    calc _ ≤ weight ξ * (‖l‖ * ‖Φ ξ‖) := by gcongr; /-> ⊢ |l (Φ ξ)| ≤ ‖l‖ * ‖Φ ξ‖ -/ exact l.le_opNorm _
      _ ≤ _ := by rw [mul_left_comm]; gcongr; /-> ⊢ weight ξ * ‖Φ ξ‖ ≤ C -/ exact hC ξ
  refine ⟨hm, ⟨_, hb⟩, (memLp_two_iff_integrable_sq hm.aestronglyMeasurable).2 (integrable_mu.2 ?_)⟩
  --> ⊢ Integrable (fun ξ => (π * weight ξ)⁻¹ * charge l (⇑Φ) ξ ^ 2) volume
  refine (((l.integrable_comp Φ.integrable).mul_bdd hm.aestronglyMeasurable (.of_forall hb)).div_const π).congr (.of_forall fun ξ => ?_)
  --> ξ : ℂ
  --> ⊢ (fun x => l (Φ x) * charge l (⇑Φ) x / π) ξ = (fun ξ => (π * weight ξ)⁻¹ * charge l (⇑Φ) ξ ^ 2) ξ
  have := weight_pos ξ
  --> this : 0 < weight ξ
  simp only [charge]; /-> ⊢ l (Φ ξ) * (weight ξ * l (Φ ξ)) / π = (π * weight ξ)⁻¹ * (weight ξ * l (Φ ξ)) ^ 2 -/ field_simp

lemma kin_fourier (v : ℂ) (ψ : 𝓢(ℂ, ℂ)) :
    Integrable (fun ξ => 4 * π ^ 2 * inner ℝ ξ v ^ 2 * ‖𝓕 ψ ξ‖ ^ 2) ∧ kin v ψ = ∫ ξ, 4 * π ^ 2 * inner ℝ ξ v ^ 2 * ‖𝓕 ψ ξ‖ ^ 2 := by
  have e (ξ) : 4 * π ^ 2 * inner ℝ ξ v ^ 2 * ‖𝓕 ψ ξ‖ ^ 2 = ‖𝓕 (∂_{v} ψ) ξ‖ ^ 2 := by
    have : (inner ℝ · v).HasTemperateGrowth := ((innerSL ℝ).flip v).hasTemperateGrowth
    rw [fourier_lineDerivOp_eq, smul_apply, smulLeftCLM_apply_apply this]
    --> ⊢ 4 * π ^ 2 * inner ℝ ξ v ^ 2 * ‖(𝓕 ψ) ξ‖ ^ 2 = ‖(2 * ↑π * I) • inner ℝ ξ v • (𝓕 ψ) ξ‖ ^ 2
    simp only [norm_smul, mul_pow, Real.norm_eq_abs, sq_abs, norm_mul, Complex.norm_I, Complex.norm_real, Complex.norm_two]; /-> ⊢ 4 * π ^ 2 * inner ℝ ξ v ^ 2 * ‖(𝓕 ψ) ξ‖ ^ 2 = 2 ^ 2 * π ^ 2 * 1 ^ 2 * (inner ℝ ξ v ^ 2 * ‖(𝓕 ψ) ξ‖ ^ 2) -/ ring
  --> e : ∀ (ξ : ℂ), 4 * π ^ 2 * inner ℝ ξ v ^ 2 * ‖(𝓕 ψ) ξ‖ ^ 2 = ‖(𝓕 (∂_{v} ψ)) ξ‖ ^ 2
  simp only [e, integral_norm_sq_fourier]
  --> ⊢ Integrable (fun ξ => ‖(𝓕 (∂_{v} ψ)) ξ‖ ^ 2) volume ∧ kin v ⇑ψ = ∫ (x : ℂ), ‖(∂_{v} ψ) x‖ ^ 2
  exact ⟨((𝓕 (∂_{v} ψ)).memLp 2).norm.integrable_sq, rfl⟩

lemma free_fourier (ψ : 𝓢(ℂ, ℂ)) : (kin 1 ψ + kin I ψ) / (4 * π ^ 2) + (∫ z, ‖ψ z‖ ^ 2) =
    π * (dot mu (charge Complex.reCLM (𝓕 ψ : 𝓢(ℂ, ℂ))) (charge Complex.reCLM (𝓕 ψ : 𝓢(ℂ, ℂ))) +
      dot mu (charge Complex.imCLM (𝓕 ψ : 𝓢(ℂ, ℂ))) (charge Complex.imCLM (𝓕 ψ : 𝓢(ℂ, ℂ)))) := by
  obtain ⟨i1, e1⟩ := kin_fourier 1 ψ
  --> i1 : Integrable (fun ξ => 4 * π ^ 2 * inner ℝ ξ 1 ^ 2 * ‖(𝓕 ψ) ξ‖ ^ 2) volume
  --> e1 : kin 1 ⇑ψ = ∫ (ξ : ℂ), 4 * π ^ 2 * inner ℝ ξ 1 ^ 2 * ‖(𝓕 ψ) ξ‖ ^ 2
  obtain ⟨i2, e2⟩ := kin_fourier I ψ
  --> i2 : Integrable (fun ξ => 4 * π ^ 2 * inner ℝ ξ I ^ 2 * ‖(𝓕 ψ) ξ‖ ^ 2) volume
  --> e2 : kin I ⇑ψ = ∫ (ξ : ℂ), 4 * π ^ 2 * inner ℝ ξ I ^ 2 * ‖(𝓕 ψ) ξ‖ ^ 2
  have n (l) := (nice_charge l (𝓕 ψ)).mul (nice_charge l (𝓕 ψ))
  --> n : ∀ (l : ℂ →L[ℝ] ℝ), Integrable (fun x => charge l (⇑(𝓕 ψ)) x * charge l (⇑(𝓕 ψ)) x) mu
  rw [e1, e2, ← integral_norm_sq_fourier, ← integral_add i1 i2, ← integral_div,
    ← integral_add ((i1.fun_add i2).div_const _) ((𝓕 ψ).memLp 2).norm.integrable_sq, dot, dot, ← integral_add (n _) (n _),
    integral_mu, ← integral_const_mul]
  --> ⊢ ∫ (a : ℂ), (4 * π ^ 2 * inner ℝ a 1 ^ 2 * ‖(𝓕 ψ) a‖ ^ 2 + 4 * π ^ 2 * inner ℝ a I ^ 2 * ‖(𝓕 ψ) a‖ ^ 2) / (4 * π ^ 2) + ‖(𝓕 ψ) a‖ ^ 2 = ∫ (a : ℂ), π * ((π * weight a)⁻¹ * (charge Complex.reCLM (⇑(𝓕 ψ)) a * charge Complex.reCLM (⇑(𝓕 ψ)) a + charge Complex.imCLM (⇑(𝓕 ψ)) a * charge Complex.imCLM (⇑(𝓕 ψ)) a))
  congr 1; ext ξ
  --> ξ : ℂ
  --> ⊢ (4 * π ^ 2 * inner ℝ ξ 1 ^ 2 * ‖(𝓕 ψ) ξ‖ ^ 2 + 4 * π ^ 2 * inner ℝ ξ I ^ 2 * ‖(𝓕 ψ) ξ‖ ^ 2) / (4 * π ^ 2) + ‖(𝓕 ψ) ξ‖ ^ 2 = π * ((π * weight ξ)⁻¹ * (charge Complex.reCLM (⇑(𝓕 ψ)) ξ * charge Complex.reCLM (⇑(𝓕 ψ)) ξ + charge Complex.imCLM (⇑(𝓕 ψ)) ξ * charge Complex.imCLM (⇑(𝓕 ψ)) ξ))
  have := weight_pos ξ
  --> this : 0 < weight ξ
  simp only [charge]; field_simp
  --> ⊢ ‖(𝓕 ψ) ξ‖ ^ 2 * (inner ℝ ξ 1 ^ 2 + inner ℝ ξ I ^ 2 + 1) = weight ξ * (Complex.reCLM ((𝓕 ψ) ξ) ^ 2 + Complex.imCLM ((𝓕 ψ) ξ) ^ 2)
  simp [weight, Complex.sq_norm, Complex.normSq_apply]; /-> ⊢ (((𝓕 ψ) ξ).re * ((𝓕 ψ) ξ).re + ((𝓕 ψ) ξ).im * ((𝓕 ψ) ξ).im) * (ξ.re ^ 2 + ξ.im ^ 2 + 1) = (1 + (ξ.re * ξ.re + ξ.im * ξ.im)) * (((𝓕 ψ) ξ).re ^ 2 + ((𝓕 ψ) ξ).im ^ 2) -/ ring

lemma line_fourier (ω : ℝ) (ψ : 𝓢(ℂ, ℂ)) : line ω ψ =
    π ^ 2 * (pot ω (charge Complex.reCLM (𝓕 ψ : 𝓢(ℂ, ℂ))) (charge Complex.reCLM (𝓕 ψ : 𝓢(ℂ, ℂ))) +
      pot ω (charge Complex.imCLM (𝓕 ψ : 𝓢(ℂ, ℂ))) (charge Complex.imCLM (𝓕 ψ : 𝓢(ℂ, ℂ)))) := by
  have hinv : ψ = 𝓕⁻ (𝓕 ψ) := by simp
  generalize 𝓕 ψ = Φ at hinv
  --> Φ : 𝓢(ℂ, ℂ);  hinv : ψ = 𝓕⁻ Φ
  --> ⊢ line ω ⇑ψ = π ^ 2 * (pot ω (charge Complex.reCLM ⇑Φ) (charge Complex.reCLM ⇑Φ) + pot ω (charge Complex.imCLM ⇑Φ) (charge Complex.imCLM ⇑Φ))
  obtain ⟨C, hC⟩ := schwartz_weight Φ
  --> C : ℝ;  hC : ∀ (ξ : ℂ), weight ξ * ‖Φ ξ‖ ≤ C
  have hb (p q : ℝ) : ‖Φ (rot ω (p, q))‖ ≤ C * (1 + q ^ 2)⁻¹ := by
    rw [le_mul_inv_iff₀ (by positivity), mul_comm]
    --> ⊢ (1 + q ^ 2) * ‖Φ ((rot ω) (p, q))‖ ≤ C
    refine le_trans ?_ (hC (rot ω (p, q)))
    --> ⊢ (1 + q ^ 2) * ‖Φ ((rot ω) (p, q))‖ ≤ weight ((rot ω) (p, q)) * ‖Φ ((rot ω) (p, q))‖
    gcongr; rw [rot_apply, weight_rot]; simp only; /-> ⊢ 1 + q ^ 2 ≤ 1 + p ^ 2 + q ^ 2 -/ nlinarith
  have hc : Continuous fun p => Φ (rot ω p) := by simp only [rot_apply, Complex.mk_eq_add_mul_I]; /-> ⊢ Continuous fun p => Φ (dir ω * (↑p.1 + ↑p.2 * I)) -/ fun_prop
  have hi : Integrable (fun p => Φ (rot ω p)) (volume.prod volume) :=
    (rot_preserving ω).integrable_comp_of_integrable Φ.integrable
  set T : ℝ → ℂ := fun p => ∫ q, Φ (rot ω (p, q)) with hT
  have hm (p : ℝ) : AEStronglyMeasurable (fun q => Φ (rot ω (p, q))) volume := (hc.comp (.prodMk_right p)).aestronglyMeasurable
  have Tc : Continuous T := continuous_of_dominated hm (fun p => .of_forall (hb p))
    (integrable_inv_one_add_sq.const_mul C) (.of_forall fun q => hc.comp (.prodMk_left q))
  have hF : 𝓕⁻ T = onLine ω ψ := by
    ext t
    --> t : ℝ  ⊢ 𝓕⁻ T t = (onLine ω ψ) t
    change _ = ψ (t • dir ω)
    --> ⊢ 𝓕⁻ T t = ψ (t • dir ω)
    have e (p : ℝ × ℝ) : inner ℝ (rot ω p) (t • dir ω) = inner ℝ p.1 t := by
      simp [rot_apply, dir]; /-> ⊢ t * cos ω * (cos ω * p.1 - sin ω * p.2) - t * sin ω * (-(cos ω * p.2) + -(sin ω * p.1)) = t * p.1 -/ linear_combination t * p.1 * cos_sq_add_sin_sq ω
    rw [hinv, fourierInv_coe, fourierInv_eq', fourierInv_eq', ← (rot_preserving ω).integral_comp', integral_prod]
    --> ⊢ ∫ (v : ℝ), Complex.exp (↑(2 * π * inner ℝ v t) * I) • T v = ∫ (x : ℝ) (y : ℝ), Complex.exp (↑(2 * π * inner ℝ ((rot ω) (x, y)) (t • dir ω)) * I) • Φ ((rot ω) (x, y))
    · simp only [e, integral_smul, hT]
    --> ⊢ Integrable (fun x => Complex.exp (↑(2 * π * inner ℝ ((rot ω) x) (t • dir ω)) * I) • Φ ((rot ω) x)) (volume.prod volume)
    · simp only [e, smul_eq_mul]
      --> ⊢ Integrable (fun x => Complex.exp (↑(2 * π * inner ℝ x.1 t) * I) * Φ ((rot ω) x)) (volume.prod volume)
      exact hi.bdd_mul (Continuous.aestronglyMeasurable (by fun_prop)) (.of_forall fun _ => (Complex.norm_exp_ofReal_mul_I _).le)
  have hF' : ⇑(𝓕 (onLine ω ψ) : 𝓢(ℝ, ℂ)) = T := by
    rw [fourier_coe, ← hF]
    --> ⊢ 𝓕 (𝓕⁻ T) = T
    refine Tc.fourier_fourierInv_eq hi.integral_prod_left ((onLine ω ψ).integrable.comp_neg.congr (.of_forall fun t => ?_))
    --> t : ℝ  ⊢ (fun t => (onLine ω ψ) (-t)) t = 𝓕 T t
    simp only [← hF, fourierInv_eq_fourier_neg, neg_neg]
  have htr (l : ℂ →L[ℝ] ℝ) (u : ℝ) : l (T (sinh u)) = π / cosh u * tr ω (charge l Φ) u := by
    have h := cosh_pos u
    --> h : 0 < cosh u
    rw [hT, ← l.integral_comp_comm ((integrable_inv_one_add_sq.const_mul C).mono' (hm _) (.of_forall (hb _))),
      integral_subst (fun s => hasDerivAt_const_mul (x := s) (cosh u)) (mulLeft_bijective₀ _ h.ne'), tr, integral_cau,
      ← integral_const_mul]
    --> ⊢ ∫ (x : ℝ), |cosh u| • l (Φ ((rot ω) (sinh u, cosh u * x))) = ∫ (a : ℝ), π / cosh u * ((π * (1 + a ^ 2))⁻¹ * charge l (⇑Φ) (pt ω u a))
    congr 1; ext s
    --> s : ℝ
    --> ⊢ |cosh u| • l (Φ ((rot ω) (sinh u, cosh u * s))) = π / cosh u * ((π * (1 + s ^ 2))⁻¹ * charge l (⇑Φ) (pt ω u s))
    simp only [charge, pt, weight_rot, rot_apply, abs_of_pos h, ← cosh_sq', smul_eq_mul]; /-> ⊢ cosh u * l (Φ (dir ω * { re := sinh u, im := cosh u * s })) = π / cosh u * ((π * (1 + s ^ 2))⁻¹ * ((cosh u ^ 2 + (cosh u * s) ^ 2) * l (Φ (dir ω * { re := sinh u, im := cosh u * s })))) -/ field_simp
  have n (l) := ((nice_charge l Φ).tr ω).div_cosh.mul ((nice_charge l Φ).tr ω)
  --> n : ∀ (l : ℂ →L[ℝ] ℝ), Integrable (fun x => tr ω (charge l ⇑Φ) x / cosh x * tr ω (charge l ⇑Φ) x) volume
  change ∫ t, ‖onLine ω ψ t‖ ^ 2 = _
  --> ⊢ ∫ (t : ℝ), ‖(onLine ω ψ) t‖ ^ 2 = …
  rw [← integral_norm_sq_fourier, hF', integral_subst hasDerivAt_sinh sinh_bijective, pot, pot, dot, dot,
    ← integral_add (n _) (n _), ← integral_const_mul]
  --> ⊢ ∫ (x : ℝ), |cosh x| • ‖T (sinh x)‖ ^ 2 = ∫ (a : ℝ), π ^ 2 * (tr ω (charge Complex.reCLM ⇑Φ) a / cosh a * tr ω (charge Complex.reCLM ⇑Φ) a + tr ω (charge Complex.imCLM ⇑Φ) a / cosh a * tr ω (charge Complex.imCLM ⇑Φ) a)
  congr 1; ext u
  --> u : ℝ
  --> ⊢ |cosh u| • ‖T (sinh u)‖ ^ 2 = π ^ 2 * (tr ω (charge Complex.reCLM ⇑Φ) u / cosh u * tr ω (charge Complex.reCLM ⇑Φ) u + tr ω (charge Complex.imCLM ⇑Φ) u / cosh u * tr ω (charge Complex.imCLM ⇑Φ) u)
  have h := cosh_pos u
  --> h : 0 < cosh u
  rw [Complex.sq_norm, Complex.normSq_apply, ← Complex.reCLM_apply, ← Complex.imCLM_apply, htr, htr, abs_of_pos h, smul_eq_mul]
  --> ⊢ cosh u * (π / cosh u * tr ω (charge Complex.reCLM ⇑Φ) u * (π / cosh u * tr ω (charge Complex.reCLM ⇑Φ) u) + π / cosh u * tr ω (charge Complex.imCLM ⇑Φ) u * (π / cosh u * tr ω (charge Complex.imCLM ⇑Φ) u)) = …
  field_simp

theorem plane_fourier (σ g1 g0 : ℝ) (ψ : 𝓢(ℂ, ℂ)) : plane σ g1 g0 ψ =
    π * (form σ g1 g0 (charge Complex.reCLM (𝓕 ψ : 𝓢(ℂ, ℂ))) (charge Complex.reCLM (𝓕 ψ : 𝓢(ℂ, ℂ))) +
      form σ g1 g0 (charge Complex.imCLM (𝓕 ψ : 𝓢(ℂ, ℂ))) (charge Complex.imCLM (𝓕 ψ : 𝓢(ℂ, ℂ)))) := by
  simp only [plane, free_fourier, line_fourier, form]; field_simp; ring

lemma plane_of_sym {σ g1 g0 : ℝ} (h : Positive σ g1 g0) (ψ : 𝓢(ℂ, ℂ)) (h1 : ∀ z, ψ (-z) = ψ z)
    (h2 : ∀ z, ψ (starRingEnd ℂ z) = ψ z) : 0 ≤ plane σ g1 g0 ψ := by
  have key (R : ℂ ≃ₗᵢ[ℝ] ℂ) (hR : ∀ z, ψ (R z) = ψ z) (l ξ) :
      charge l (𝓕 ψ : 𝓢(ℂ, ℂ)) (R ξ) = charge l (𝓕 ψ : 𝓢(ℂ, ℂ)) ξ := by
    simp only [charge, weight, R.norm_map, fourier_coe, ← fourier_comp_linearIsometry, Function.comp_def, hR]
  have hs (l) : Sym (charge l (𝓕 ψ : 𝓢(ℂ, ℂ))) := fun x y => by
    --> l : ℂ →L[ℝ] ℝ;  x y : ℝ
    --> ⊢ charge l ⇑(𝓕 ψ) { re := -x, im := y } = charge l ⇑(𝓕 ψ) { re := x, im := y } ∧ charge l ⇑(𝓕 ψ) { re := x, im := -y } = charge l ⇑(𝓕 ψ) { re := x, im := y }
    have a := key Complex.conjLIE h2 l ⟨x, y⟩
    --> a : charge l (⇑(𝓕 ψ)) (Complex.conjLIE { re := x, im := y }) = charge l ⇑(𝓕 ψ) { re := x, im := y }
    refine ⟨Eq.trans ?_ ((key (.neg ℝ) h1 l _).trans a), a⟩
    --> ⊢ … = charge l (⇑(𝓕 ψ)) ((LinearIsometryEquiv.neg ℝ) (Complex.conjLIE { re := x, im := y }))
    congr 1; /-> ⊢ { re := -x, im := y } = (LinearIsometryEquiv.neg ℝ) (Complex.conjLIE { re := x, im := y }) -/ apply Complex.ext <;> simp
  rw [plane_fourier]
  --> ⊢ 0 ≤ π * (form σ g1 g0 (charge Complex.reCLM ⇑(𝓕 ψ)) (charge Complex.reCLM ⇑(𝓕 ψ)) + form σ g1 g0 (charge Complex.imCLM ⇑(𝓕 ψ)) (charge Complex.imCLM ⇑(𝓕 ψ)))
  exact mul_nonneg pi_pos.le (add_nonneg (h _ (nice_charge _ _) (hs _)) (h _ (nice_charge _ _) (hs _)))

instance : IsLocallyFiniteMeasure mu :=
  .withDensity_ofReal (.inv₀ (by fun_prop) fun ξ => (mul_pos pi_pos (weight_pos ξ)).ne')

/-- Schwartz functions are dense. -/
theorem form_of_schwartz {σ g1 g0 : ℝ} (h : ∀ ψ : 𝓢(ℂ, ℂ), 0 ≤ plane σ g1 g0 ψ) {Ξ : ℂ → ℝ} (hn : Nice mu Ξ) :
    0 ≤ form σ g1 g0 Ξ Ξ := by
  have approx {ε : ℝ} (hε : 0 < ε) : ∃ D, Nice mu D ∧ dot mu D D ≤ ε ∧
      0 ≤ form σ g1 g0 (fun ξ => Ξ ξ + -1 * D ξ) (fun ξ => Ξ ξ + -1 * D ξ) := by
    obtain ⟨g, g1', g2, g3⟩ := hn.l2.exist_eLpNorm_sub_le (by simp) one_le_two (sqrt_pos.2 hε)
    --> g : ℂ → ℝ;  g1' : HasCompactSupport g;  g2 : ContDiff ℝ (↑⊤) g
    --> g3 : eLpNorm (Ξ - g) 2 mu ≤ ENNReal.ofReal √ε
    have c1 : HasCompactSupport fun ξ => ((g ξ / weight ξ : ℝ) : ℂ) := g1'.mono fun ξ h h0 => h (by simp [h0])
    have c2 : ContDiff ℝ (⊤ : ℕ∞) fun ξ => ((g ξ / weight ξ : ℝ) : ℂ) := Complex.ofRealCLM.contDiff.comp
      (g2.div (contDiff_const.add (contDiff_norm_sq ℝ)) fun ξ => (weight_pos ξ).ne')
    have e1 : charge Complex.reCLM (c1.toSchwartzMap c2) = g := funext fun ξ => mul_div_cancel₀ _ (weight_pos ξ).ne'
    have e2 : charge Complex.imCLM (c1.toSchwartzMap c2) = 0 := funext fun ξ => mul_zero _
    have hg : Nice mu g := e1 ▸ nice_charge _ _
    have hp := h (𝓕⁻ (c1.toSchwartzMap c2))
    --> hp : 0 ≤ plane σ g1 g0 ⇑(𝓕⁻ (c1.toSchwartzMap c2))
    rw [plane_fourier, fourier_fourierInv_eq, e1, e2, show form σ g1 g0 0 0 = 0 by simp [form, pot, dot, tr], add_zero] at hp
    --> hp : 0 ≤ π * form σ g1 g0 g g
    refine ⟨_, hn.add (hg.smul (-1)), ?_, by simpa using nonneg_of_mul_nonneg_right hp pi_pos⟩
    --> ⊢ (dot mu (fun x => Ξ x + -1 * g x) fun x => Ξ x + -1 * g x) ≤ ε
    rw [(hn.l2.sub hg.l2).eLpNorm_eq_integral_rpow_norm (by simp) (by simp), ENNReal.ofReal_le_ofReal_iff (sqrt_nonneg _)] at g3
    --> g3 : (∫ (a : ℂ), ‖(Ξ - g) a‖ ^ ENNReal.toReal 2 ∂mu) ^ (ENNReal.toReal 2)⁻¹ ≤ √ε
    rw [← sqrt_le_sqrt_iff hε.le, sqrt_eq_rpow]
    --> ⊢ (dot mu (fun x => Ξ x + -1 * g x) fun x => Ξ x + -1 * g x) ^ (1 / 2) ≤ √ε
    simpa [dot, sq, sub_eq_add_neg] using g3
  obtain ⟨K, K0, hK⟩ : ∃ K, 0 ≤ K ∧ ∀ D, Nice mu D → |form σ g1 g0 D D| ≤ K * dot mu D D := by
    refine ⟨1 + 2 * |g1| + |g0|, by positivity, fun D hD => ?_⟩
    --> D : ℂ → ℝ;  hD : Nice mu D  ⊢ |form σ g1 g0 D D| ≤ (1 + 2 * |g1| + |g0|) * dot mu D D
    have b (g ω) := abs_le.1 (show |g * pot ω D D| ≤ |g| * dot mu D D by
      rw [abs_mul, abs_of_nonneg (pot_nonneg ω D)]; gcongr; /-> ⊢ pot ω D D ≤ dot mu D D -/ exact pot_le hD ω)
    --> b : ∀ (g ω : ℝ), -(|g| * dot mu D D) ≤ g * pot ω D D ∧ g * pot ω D D ≤ |g| * dot mu D D
    unfold form; rw [abs_le]
    --> ⊢ -((1 + 2 * |g1| + |g0|) * dot mu D D) ≤ dot mu D D + g1 * (pot σ D D + pot (-σ) D D) + g0 * pot (π / 2) D D ∧ dot mu D D + g1 * (pot σ D D + pot (-σ) D D) + g0 * pot (π / 2) D D ≤ (1 + 2 * |g1| + |g0|) * dot mu D D
    constructor <;> linarith [b g1 σ, b g1 (-σ), b g0 (π / 2), dot_nonneg mu D]
  have key (c : ℝ) (hc : 0 < c) : 0 ≤ form σ g1 g0 Ξ Ξ + K * (c * dot mu Ξ Ξ + c + c ^ 2) := by
    obtain ⟨D, hD, hε, hp⟩ := approx (pow_pos hc 2)
    --> D : ℂ → ℝ;  hD : Nice mu D;  hε : dot mu D D ≤ c ^ 2
    --> hp : 0 ≤ form σ g1 g0 (fun ξ => Ξ ξ + -1 * D ξ) fun ξ => Ξ ξ + -1 * D ξ
    have a := (abs_le.1 (hK _ (hD.add (hn.smul c)))).1
    --> a : -(K * dot mu (fun x => D x + c * Ξ x) fun x => D x + c * Ξ x) ≤ form σ g1 g0 (fun x => D x + c * Ξ x) fun x => D x + c * Ξ x
    have b := (abs_le.1 (hK _ (hD.add (hn.smul (-c))))).2
    --> b : (form σ g1 g0 (fun x => D x + -c * Ξ x) fun x => D x + -c * Ξ x) ≤ K * dot mu (fun x => D x + -c * Ξ x) fun x => D x + -c * Ξ x
    have d := (abs_le.1 (hK _ hD)).2
    --> d : form σ g1 g0 D D ≤ K * dot mu D D
    rw [form_expand hn hD, show form σ g1 g0 D Ξ = form σ g1 g0 Ξ D by simp only [form, pot_comm _ D, dot_comm _ D]] at hp
    --> hp : 0 ≤ form σ g1 g0 Ξ Ξ + 2 * -1 * form σ g1 g0 Ξ D + (-1) ^ 2 * form σ g1 g0 D D
    rw [form_expand hD hn, dot_expand hD hn hD hn] at a b
    --> a : -(K * (dot mu D D + c * (dot mu D Ξ + dot mu Ξ D) + c ^ 2 * dot mu Ξ Ξ)) ≤ form σ g1 g0 D D + 2 * c * form σ g1 g0 Ξ D + c ^ 2 * form σ g1 g0 Ξ Ξ
    --> b : form σ g1 g0 D D + 2 * -c * form σ g1 g0 Ξ D + (-c) ^ 2 * form σ g1 g0 Ξ Ξ ≤ K * (dot mu D D + -c * (dot mu D Ξ + dot mu Ξ D) + (-c) ^ 2 * dot mu Ξ Ξ)
    have e := mul_le_mul_of_nonneg_left hε K0
    --> e : K * dot mu D D ≤ K * c ^ 2
    have : -2 * form σ g1 g0 Ξ D ≤ K * (c * dot mu Ξ Ξ + c) := le_of_mul_le_mul_left (by linarith) hc
    linarith
  have lim : ContinuousAt (fun c : ℝ => form σ g1 g0 Ξ Ξ + K * (c * dot mu Ξ Ξ + c + c ^ 2)) 0 := by fun_prop
  simpa using ge_of_tendsto (lim.tendsto.mono_left (nhdsWithin_le_nhds (s := Ioi 0))) (eventually_nhdsWithin_of_forall key)

end Trion
end

/-! ## Test functions: real parts, symmetrization and cutoffs -/
noncomputable section
namespace Trion
open MeasureTheory Real Set Filter Topology SchwartzMap LineDeriv
open Complex (I)

structure Test {V E : Type} [NormedAddCommGroup V] [NormedSpace ℝ V] [NormedAddCommGroup E] [NormedSpace ℝ E]
    (ψ : V → E) : Prop where
  smooth : ContDiff ℝ (⊤ : ℕ∞) ψ
  compact : HasCompactSupport ψ

def PlanePositive (σ g1 g0 : ℝ) : Prop := ∀ ψ : ℂ → ℝ, Test ψ → 0 ≤ plane σ g1 g0 ψ

variable {σ g1 g0 : ℝ}

section
variable {V E : Type} [NormedAddCommGroup V] [NormedSpace ℝ V] [NormedAddCommGroup E] [NormedSpace ℝ E]
lemma Test.deriv {ψ : V → E} (h : Test ψ) (z : V) : HasFDerivAt ψ (fderiv ℝ ψ z) z :=
  (h.smooth.differentiable (by simp) z).hasFDerivAt
variable {ψ : ℂ → E} (h : Test ψ)
include h
def Test.schwartz : 𝓢(ℂ, E) := h.compact.toSchwartzMap h.smooth
lemma Test.int : Integrable fun z => ‖ψ z‖ ^ 2 := (h.schwartz.memLp 2 volume).norm.integrable_sq
lemma Test.int_kin (v : ℂ) : Integrable fun z => ‖fderiv ℝ ψ z v‖ ^ 2 := ((∂_{v} h.schwartz).memLp 2 volume).norm.integrable_sq
lemma Test.int_line (ω : ℝ) : Integrable fun t : ℝ => ‖ψ (t • dir ω)‖ ^ 2 := ((onLine ω h.schwartz).memLp 2 volume).norm.integrable_sq
end

lemma Test.part {ψ : ℂ → ℂ} (h : Test ψ) (l : ℂ →L[ℝ] ℝ) : Test fun z => l (ψ z) :=
  ⟨l.contDiff.comp h.smooth, h.compact.comp_left l.map_zero⟩

lemma plane_parts {ψ : ℂ → ℂ} (h : Test ψ) :
    plane σ g1 g0 ψ = plane σ g1 g0 (fun z => Complex.reCLM (ψ z)) + plane σ g1 g0 (fun z => Complex.imCLM (ψ z)) := by
  have e (z : ℂ) : ‖z‖ ^ 2 = ‖Complex.reCLM z‖ ^ 2 + ‖Complex.imCLM z‖ ^ 2 := by
    rw [Complex.sq_norm, Complex.normSq_apply]; /-> ⊢ z.re * z.re + z.im * z.im = ‖Complex.reCLM z‖ ^ 2 + ‖Complex.imCLM z‖ ^ 2 -/ simp [sq]
  have d (l : ℂ →L[ℝ] ℝ) (z v) : l (fderiv ℝ ψ z v) = fderiv ℝ (fun z => l (ψ z)) z v :=
    (congrArg (· v) (l.hasFDerivAt.comp z (h.deriv z)).fderiv).symm
  simp only [plane, kin, line, e, d, integral_add (h.part _).int (h.part _).int,
    integral_add ((h.part _).int_kin _) ((h.part _).int_kin _), integral_add ((h.part _).int_line _) ((h.part _).int_line _)]
  ring

lemma Test.comp {ψ : ℂ → ℝ} (h : Test ψ) (R : ℂ ≃ₗᵢ[ℝ] ℂ) : Test (ψ ∘ R) :=
  ⟨h.smooth.comp R.contDiff, h.compact.comp_homeomorph R.toHomeomorph⟩

lemma plane_comp {ψ : ℂ → ℝ} (h : Test ψ) (R : ℂ ≃ₗᵢ[ℝ] ℂ) (hR : R = .neg ℝ ∨ R = Complex.conjLIE) :
    plane σ g1 g0 (ψ ∘ R) = plane σ g1 g0 ψ := by
  have m (f : ℂ → ℝ) : ∫ z, f (R z) = ∫ z, f z := R.measurePreserving.integral_comp R.toHomeomorph.measurableEmbedding f
  have k (v) : kin v (ψ ∘ R) = kin (R v) ψ := by
    rw [kin, kin, ← m fun z => ‖fderiv ℝ ψ z (R v)‖ ^ 2]
    --> ⊢ ∫ (z : ℂ), ‖(fderiv ℝ (ψ ∘ ⇑R) z) v‖ ^ 2 = ∫ (z : ℂ), ‖(fderiv ℝ ψ (R z)) (R v)‖ ^ 2
    congr 1; ext z; rw [((h.deriv (R z)).comp z R.hasFDerivAt).fderiv]; /-> z : ℂ  ⊢ ‖(fderiv ℝ ψ (R z) ∘SL ↑↑R) v‖ ^ 2 = ‖(fderiv ℝ ψ (R z)) (R v)‖ ^ 2 -/ rfl
  have n (ω) : ∫ t : ℝ, ‖ψ (-(t • dir ω))‖ ^ 2 = line ω ψ := by rw [line, ← integral_neg_eq_self]; /-> ⊢ ∫ (x : ℝ), ‖ψ (-(-x • dir ω))‖ ^ 2 = ∫ (t : ℝ), ‖ψ (t • dir ω)‖ ^ 2 -/ simp only [neg_smul, neg_neg]
  have c (ω) : line ω (ψ ∘ Complex.conjLIE) = line (-ω) ψ := by
    unfold line; congr 1; ext t; rw [Function.comp]; congr 3; /-> t : ℝ  ⊢ Complex.conjLIE (t • dir ω) = t • dir (-ω) -/ apply Complex.ext <;> simp [dir]
  simp only [plane, k, Function.comp_apply, m fun z => ‖ψ z‖ ^ 2]
  --> ⊢ ((kin (R 1) ψ + kin (R I) ψ) / (4 * π ^ 2) + ∫ (z : ℂ), ‖ψ z‖ ^ 2) + (g1 * (line σ (ψ ∘ ⇑R) + line (-σ) (ψ ∘ ⇑R)) + g0 * line (π / 2) (ψ ∘ ⇑R)) / π = ((kin 1 ψ + kin I ψ) / (4 * π ^ 2) + ∫ (z : ℂ), ‖ψ z‖ ^ 2) + (g1 * (line σ ψ + line (-σ) ψ) + g0 * line (π / 2) ψ) / π
  rcases hR with rfl | rfl
  --> m : ∀ (f : ℂ → ℝ), ∫ (z : ℂ), f ((LinearIsometryEquiv.neg ℝ) z) = ∫ (z : ℂ), f z
  --> k : ∀ (v : ℂ), kin v (ψ ∘ ⇑(LinearIsometryEquiv.neg ℝ)) = kin ((LinearIsometryEquiv.neg ℝ) v) ψ
  --> ⊢ ((kin ((LinearIsometryEquiv.neg ℝ) 1) ψ + kin ((LinearIsometryEquiv.neg ℝ) I) ψ) / (4 * π ^ 2) + ∫ (z : ℂ), ‖ψ z‖ ^ 2) + (g1 * (line σ (ψ ∘ ⇑(LinearIsometryEquiv.neg ℝ)) + line (-σ) (ψ ∘ ⇑(LinearIsometryEquiv.neg ℝ))) + g0 * line (π / 2) (ψ ∘ ⇑(LinearIsometryEquiv.neg ℝ))) / π = …
  · have this (ω : ℝ) : line ω (ψ ∘ LinearIsometryEquiv.neg ℝ) = line ω ψ := n ω
    simp only [this]; /-> ⊢ … + … = ((kin 1 ψ + kin I ψ) / (4 * π ^ 2) + ∫ (z : ℂ), ‖ψ z‖ ^ 2) + (g1 * (line σ ψ + line (-σ) ψ) + g0 * line (π / 2) ψ) / π -/ simp [kin]
  --> m : ∀ (f : ℂ → ℝ), ∫ (z : ℂ), f (Complex.conjLIE z) = ∫ (z : ℂ), f z
  --> k : ∀ (v : ℂ), kin v (ψ ∘ ⇑Complex.conjLIE) = kin (Complex.conjLIE v) ψ
  --> ⊢ ((kin (Complex.conjLIE 1) ψ + kin (Complex.conjLIE I) ψ) / (4 * π ^ 2) + ∫ (z : ℂ), ‖ψ z‖ ^ 2) + (g1 * (line σ (ψ ∘ ⇑Complex.conjLIE) + line (-σ) (ψ ∘ ⇑Complex.conjLIE)) + g0 * line (π / 2) (ψ ∘ ⇑Complex.conjLIE)) / π = …
  · have : line (-(π / 2)) ψ = line (π / 2) ψ := by
      rw [← n, line]; congr 1; ext t; congr 3; /-> t : ℝ  ⊢ -(t • dir (-(π / 2))) = t • dir (π / 2) -/ apply Complex.ext <;> simp [dir]
    simp only [c, this]; /-> ⊢ … + (g1 * (line (-σ) ψ + line (- -σ) ψ) + g0 * line (π / 2) ψ) / π = … -/ simp [kin, add_comm]

/-- A smoothed root of a sum of squares has no more energy than the sum of its parts. -/
lemma symmetrize {ψ : Fin 4 → ℂ → ℝ} (h : ∀ i, Test (ψ i))
    (hp : ∀ G : ℝ → ℝ, Test (fun z => G (∑ i, ‖ψ i z‖ ^ 2)) → 0 ≤ plane σ g1 g0 fun z => G (∑ i, ‖ψ i z‖ ^ 2)) :
    0 ≤ ∑ i, plane σ g1 g0 (ψ i) := by
  set Ψ : ℝ → ℂ → ℝ := fun ε z => √(ε ^ 2 + ∑ i, ‖ψ i z‖ ^ 2) - |ε| with hΨ
  have cont {α : Type} [MeasureSpace α] {f : Fin 4 → α → ℝ} (hf : ∀ i, Integrable fun x => ‖f i x‖ ^ 2) :
      Tendsto (fun ε : ℝ => ∫ x, ‖√(ε ^ 2 + ∑ i, ‖f i x‖ ^ 2) - |ε|‖ ^ 2) (𝓝[>] 0) (𝓝 (∑ i, ∫ x, ‖f i x‖ ^ 2)) := by
    have hi := integrable_finsetSum Finset.univ fun i _ => hf i
    --> hi : Integrable (fun a => ∑ i, ‖f i a‖ ^ 2) volume
    have h0 (x) : 0 ≤ ∑ i, ‖f i x‖ ^ 2 := by positivity
    rw [← integral_finsetSum _ fun i _ => hf i]
    --> ⊢ Tendsto … (𝓝[>] 0) (𝓝 (∫ (a : α), ∑ i, ‖f i a‖ ^ 2))
    refine tendsto_integral_filter_of_dominated_convergence _ (.of_forall fun ε =>
      (show Continuous fun S : ℝ => ‖√(ε ^ 2 + S) - |ε|‖ ^ 2 by fun_prop).comp_aestronglyMeasurable hi.1)
      (.of_forall fun ε => .of_forall fun x => ?_) hi (.of_forall fun x => ?_) <;> have h0 := h0 x <;>
      generalize ∑ i, ‖f i x‖ ^ 2 = S at h0
    --> ε : ℝ;  x : α;  S : ℝ;  h0 : 0 ≤ S  ⊢ ‖‖√(ε ^ 2 + S) - |ε|‖ ^ 2‖ ≤ S
    · have a : |ε| ≤ √(ε ^ 2 + S) := abs_le_sqrt (by linarith)
      have b := sq_sqrt (show 0 ≤ ε ^ 2 + S by positivity)
      --> b : √(ε ^ 2 + S) ^ 2 = ε ^ 2 + S
      simp only [norm_pow, norm_norm]; rw [Real.norm_eq_abs, sq_abs]
      --> ⊢ (√(ε ^ 2 + S) - |ε|) ^ 2 ≤ S
      nlinarith [abs_nonneg ε, sq_abs ε]
    --> x : α;  S : ℝ;  h0 : 0 ≤ S  ⊢ Tendsto (fun n => ‖√(n ^ 2 + S) - |n|‖ ^ 2) (𝓝[>] 0) (𝓝 S)
    · exact (Continuous.tendsto' (by fun_prop) 0 _ (by simp [h0])).mono_left nhdsWithin_le_nhds
  have l (ω) := cont fun i => (h i).int_line ω
  --> l : ∀ (ω : ℝ), Tendsto (fun ε => ∫ (x : ℝ), ‖√(ε ^ 2 + ∑ i, ‖ψ i (x • dir ω)‖ ^ 2) - |ε|‖ ^ 2) (𝓝[>] 0) (𝓝 (∑ i, ∫ (x : ℝ), ‖ψ i (x • dir ω)‖ ^ 2))
  have lim := ((cont fun i => (h i).int).const_add (((∑ i, kin 1 (ψ i)) + ∑ i, kin I (ψ i)) / (4 * π ^ 2))).add
    (((((l σ).add (l (-σ))).const_mul g1).add ((l (π / 2)).const_mul g0)).div_const π)
  refine (ge_of_tendsto lim (eventually_nhdsWithin_of_forall fun ε (hε : 0 < ε) => ?_)).trans_eq
    (by simp only [Fin.sum_univ_four, plane, line]; ring)
  --> ε : ℝ;  hε : 0 < ε
  --> ⊢ 0 ≤ ((∑ i, kin 1 (ψ i) + ∑ i, kin I (ψ i)) / (4 * π ^ 2) + ∫ (x : ℂ), ‖√(ε ^ 2 + ∑ i, ‖ψ i x‖ ^ 2) - |ε|‖ ^ 2) + (g1 * ((∫ (x : ℝ), ‖√(ε ^ 2 + ∑ i, ‖ψ i (x • dir σ)‖ ^ 2) - |ε|‖ ^ 2) + ∫ (x : ℝ), ‖√(ε ^ 2 + ∑ i, ‖ψ i (x • dir (-σ))‖ ^ 2) - |ε|‖ ^ 2) + g0 * ∫ (x : ℝ), ‖√(ε ^ 2 + ∑ i, ‖ψ i (x • dir (π / 2))‖ ^ 2) - |ε|‖ ^ 2) / π
  have pos (z) : 0 < ε ^ 2 + ∑ i, ‖ψ i z‖ ^ 2 := by positivity
  have ht : Test (Ψ ε) := by
    refine ⟨((contDiff_const.add (.sum fun i _ => (h i).smooth.norm_sq ℝ)).sqrt fun z => (pos z).ne').sub contDiff_const,
      .intro (isCompact_iUnion fun i => (h i).compact) fun z hz => ?_⟩
    --> z : ℂ;  hz : z ∉ ⋃ i, tsupport (ψ i)  ⊢ Ψ ε z = 0
    simp [hΨ, fun i => image_eq_zero_of_notMem_tsupport fun h => hz (mem_iUnion.2 ⟨i, h⟩), sqrt_sq_eq_abs]
  have hk (v) : kin v (Ψ ε) ≤ ∑ i, kin v (ψ i) := by
    unfold kin
    --> ⊢ ∫ (z : ℂ), ‖(fderiv ℝ (Ψ ε) z) v‖ ^ 2 ≤ ∑ i, ∫ (z : ℂ), ‖(fderiv ℝ (ψ i) z) v‖ ^ 2
    rw [← integral_finsetSum _ fun i _ => (h i).int_kin v]
    --> ⊢ ∫ (z : ℂ), ‖(fderiv ℝ (Ψ ε) z) v‖ ^ 2 ≤ ∫ (a : ℂ), ∑ i, ‖(fderiv ℝ (ψ i) a) v‖ ^ 2
    refine integral_mono (ht.int_kin v) (integrable_finsetSum _ fun i _ => (h i).int_kin v) fun z => ?_
    --> z : ℂ  ⊢ ‖(fderiv ℝ (Ψ ε) z) v‖ ^ 2 ≤ ∑ i, ‖(fderiv ℝ (ψ i) z) v‖ ^ 2
    have p := pos z
    --> p : 0 < ε ^ 2 + ∑ i, ‖ψ i z‖ ^ 2
    simp only [hΨ, Real.norm_eq_abs, sq_abs] at p ⊢
    --> p : 0 < ε ^ 2 + ∑ x, ψ x z ^ 2
    --> ⊢ (fderiv ℝ (fun z => √(ε ^ 2 + ∑ x, ψ x z ^ 2) - |ε|) z) v ^ 2 ≤ ∑ x, (fderiv ℝ (ψ x) z) v ^ 2
    rw [((((HasFDerivAt.fun_sum fun i _ => ((h i).deriv z).pow 2).const_add _).sqrt p.ne').sub_const _).fderiv]
    --> ⊢ ((1 / (2 * √(ε ^ 2 + ∑ i, ψ i z ^ 2))) • ∑ i, (2 • ψ i z ^ (2 - 1)) • fderiv ℝ (ψ i) z) v ^ 2 ≤ ∑ x, (fderiv ℝ (ψ x) z) v ^ 2
    have cs := Finset.sum_mul_sq_le_sq_mul_sq Finset.univ (fun i => ψ i z) (fun i => fderiv ℝ (ψ i) z v)
    --> cs : (∑ i, ψ i z * (fderiv ℝ (ψ i) z) v) ^ 2 ≤ (∑ i, ψ i z ^ 2) * ∑ i, (fderiv ℝ (ψ i) z) v ^ 2
    have nn : 0 ≤ ε ^ 2 * ∑ i, fderiv ℝ (ψ i) z v ^ 2 := by positivity
    calc _ = (∑ i, ψ i z * fderiv ℝ (ψ i) z v) ^ 2 / √(ε ^ 2 + ∑ i, ψ i z ^ 2) ^ 2 := by
          generalize √(ε ^ 2 + ∑ i, ψ i z ^ 2) = r
          --> r : ℝ  ⊢ ((1 / (2 * r)) • …) v ^ 2 = … / r ^ 2
          simp [Fin.sum_univ_four]; /-> ⊢ (r⁻¹ * 2⁻¹ * (2 * ψ 0 z * (fderiv ℝ (ψ 0) z) v) + r⁻¹ * 2⁻¹ * (2 * ψ 1 z * (fderiv ℝ (ψ 1) z) v) + r⁻¹ * 2⁻¹ * (2 * ψ 2 z * (fderiv ℝ (ψ 2) z) v) + r⁻¹ * 2⁻¹ * (2 * ψ 3 z * (fderiv ℝ (ψ 3) z) v)) ^ 2 = (ψ 0 z * (fderiv ℝ (ψ 0) z) v + ψ 1 z * (fderiv ℝ (ψ 1) z) v + ψ 2 z * (fderiv ℝ (ψ 2) z) v + ψ 3 z * (fderiv ℝ (ψ 3) z) v) ^ 2 / r ^ 2 -/ ring
      _ ≤ _ := by rw [sq_sqrt p.le, div_le_iff₀ p]; /-> ⊢ (∑ i, ψ i z * (fderiv ℝ (ψ i) z) v) ^ 2 ≤ (∑ x, (fderiv ℝ (ψ x) z) v ^ 2) * (ε ^ 2 + ∑ x, ψ x z ^ 2) -/ linarith
  refine (hp (fun S => √(ε ^ 2 + S) - |ε|) ht).trans ?_
  --> ⊢ (plane σ g1 g0 fun z => √(ε ^ 2 + ∑ i, ‖ψ i z‖ ^ 2) - |ε|) ≤ …
  unfold plane line
  --> ⊢ (((kin 1 …) + kin I fun z => √(ε ^ 2 + ∑ i, ‖ψ i z‖ ^ 2) - |ε|) / (4 * π ^ 2) + ∫ (z : ℂ), ‖(fun z => √(ε ^ 2 + ∑ i, ‖ψ i z‖ ^ 2) - |ε|) z‖ ^ 2) + (g1 * ((∫ (t : ℝ), ‖(fun z => √(ε ^ 2 + ∑ i, ‖ψ i z‖ ^ 2) - |ε|) (t • dir σ)‖ ^ 2) + ∫ (t : ℝ), ‖(fun z => √(ε ^ 2 + ∑ i, ‖ψ i z‖ ^ 2) - |ε|) (t • dir (-σ))‖ ^ 2) + g0 * ∫ (t : ℝ), ‖(fun z => √(ε ^ 2 + ∑ i, ‖ψ i z‖ ^ 2) - |ε|) (t • dir (π / 2))‖ ^ 2) / π ≤ …
  gcongr ?_ / _ + _ + _
  --> ⊢ … ≤ ∑ i, kin 1 (ψ i) + ∑ i, kin I (ψ i)
  exact add_le_add (hk _) (hk _)

theorem Positive.plane (h : Positive σ g1 g0) : PlanePositive σ g1 g0 := by
  intro ψ hψ
  --> ψ : ℂ → ℝ;  hψ : Test ψ  ⊢ 0 ≤ Trion.plane σ g1 g0 ψ
  have := symmetrize (σ := σ) (g1 := g1) (g0 := g0)
    (ψ := ![ψ, ψ ∘ Complex.conjLIE, ψ ∘ LinearIsometryEquiv.neg ℝ, (ψ ∘ Complex.conjLIE) ∘ LinearIsometryEquiv.neg ℝ])
    (fun i => by fin_cases i; exacts [hψ, hψ.comp _, hψ.comp _, (hψ.comp _).comp _]) fun G hG => by
      --> G : ℝ → ℝ
      --> hG : Test fun z => G (∑ i, ‖![ψ, ψ ∘ ⇑Complex.conjLIE, ψ ∘ ⇑(LinearIsometryEquiv.neg ℝ), (ψ ∘ ⇑Complex.conjLIE) ∘ ⇑(LinearIsometryEquiv.neg ℝ)] i z‖ ^ 2)
      --> ⊢ 0 ≤ Trion.plane σ g1 g0 fun z => G (∑ i, ‖![ψ, ψ ∘ ⇑Complex.conjLIE, ψ ∘ ⇑(LinearIsometryEquiv.neg ℝ), (ψ ∘ ⇑Complex.conjLIE) ∘ ⇑(LinearIsometryEquiv.neg ℝ)] i z‖ ^ 2)
      have hC : Test _ := ⟨Complex.ofRealCLM.contDiff.comp hG.smooth, hG.compact.comp_left Complex.ofRealCLM.map_zero⟩
      --> hC : Test (⇑Complex.ofRealCLM ∘ fun z => G (∑ i, ‖![ψ, ψ ∘ ⇑Complex.conjLIE, ψ ∘ ⇑(LinearIsometryEquiv.neg ℝ), (ψ ∘ ⇑Complex.conjLIE) ∘ ⇑(LinearIsometryEquiv.neg ℝ)] i z‖ ^ 2))
      refine (plane_of_sym h hC.schwartz (fun z => ?_) (fun z => ?_)).trans_eq ((plane_parts hC).trans ?_)
      --> z : ℂ  ⊢ hC.schwartz (-z) = hC.schwartz z
      · refine congrArg (fun S => (G S : ℂ)) ?_; simp [Fin.sum_univ_four]; /-> ⊢ ψ (-z) ^ 2 + ψ (-(starRingEnd ℂ) z) ^ 2 + ψ z ^ 2 + ψ ((starRingEnd ℂ) z) ^ 2 = ψ z ^ 2 + ψ ((starRingEnd ℂ) z) ^ 2 + ψ (-z) ^ 2 + ψ (-(starRingEnd ℂ) z) ^ 2 -/ ring
      --> z : ℂ  ⊢ hC.schwartz ((starRingEnd ℂ) z) = hC.schwartz z
      · refine congrArg (fun S => (G S : ℂ)) ?_; simp [Fin.sum_univ_four]; /-> ⊢ ψ ((starRingEnd ℂ) z) ^ 2 + ψ z ^ 2 + ψ (-(starRingEnd ℂ) z) ^ 2 + ψ (-z) ^ 2 = ψ z ^ 2 + ψ ((starRingEnd ℂ) z) ^ 2 + ψ (-z) ^ 2 + ψ (-(starRingEnd ℂ) z) ^ 2 -/ ring
      · exact add_eq_left.2 (by simp [Trion.plane, kin, line])
  --> this : 0 ≤ ∑ i, Trion.plane σ g1 g0 (![ψ, ψ ∘ ⇑Complex.conjLIE, ψ ∘ ⇑(LinearIsometryEquiv.neg ℝ), (ψ ∘ ⇑Complex.conjLIE) ∘ ⇑(LinearIsometryEquiv.neg ℝ)] i)
  simp only [Fin.sum_univ_four, Matrix.cons_val, plane_comp (hψ.comp _) _ (.inl rfl), plane_comp hψ _ (.inl rfl),
    plane_comp hψ _ (.inr rfl)] at this
  --> this : 0 ≤ Trion.plane σ g1 g0 ψ + Trion.plane σ g1 g0 ψ + Trion.plane σ g1 g0 ψ + Trion.plane σ g1 g0 ψ
  linarith

lemma cutoff_continuous {α : Type} [MeasureSpace α] [TopologicalSpace α] [OpensMeasurableSpace α] {a b : ℂ → ℝ}
    (ha : Continuous a) (ha' : HasCompactSupport a) (hb : Continuous b) (hb' : HasCompactSupport b) {p f g : α → ℂ}
    (hp : Continuous p) (hf : MemLp f 2) (hg : MemLp g 2) :
    ContinuousAt (fun ε : ℝ => ∫ x, ‖a (ε • p x) • f x + (ε * b (ε • p x)) • g x‖ ^ 2) 0 := by
  obtain ⟨A, hA⟩ := ha.bounded_above_of_compact_support ha'
  --> A : ℝ;  hA : ∀ (x : ℂ), ‖a x‖ ≤ A
  obtain ⟨B, hB⟩ := hb.bounded_above_of_compact_support hb'
  --> B : ℝ;  hB : ∀ (x : ℂ), ‖b x‖ ≤ B
  refine continuousAt_of_dominated (bound := fun x => (A * ‖f x‖ + (1 * B) * ‖g x‖) ^ 2) (.of_forall fun ε => ?_) ?_
    ((hf.norm.const_mul _).add (hg.norm.const_mul _)).integrable_sq (.of_forall fun x => by fun_prop)
  --> ε : ℝ  ⊢ AEStronglyMeasurable (fun x => ‖a (ε • p x) • f x + (ε * b (ε • p x)) • g x‖ ^ 2) volume
  · exact (((Continuous.aestronglyMeasurable (by fun_prop)).fun_smul hf.1).fun_add
      ((Continuous.aestronglyMeasurable (by fun_prop)).fun_smul hg.1)).norm.pow 2
  --> ⊢ ∀ᶠ (x : ℝ) in 𝓝 0, ∀ᵐ (a_1 : α), ‖‖a (x • p a_1) • f a_1 + (x * b (x • p a_1)) • g a_1‖ ^ 2‖ ≤ (A * ‖f a_1‖ + 1 * B * ‖g a_1‖) ^ 2
  · filter_upwards [Metric.closedBall_mem_nhds (0 : ℝ) one_pos] with ε hε
    --> ε : ℝ;  hε : ε ∈ Metric.closedBall 0 1
    --> ⊢ ∀ᵐ (a_1 : α), ‖‖a (ε • p a_1) • f a_1 + (ε * b (ε • p a_1)) • g a_1‖ ^ 2‖ ≤ (A * ‖f a_1‖ + 1 * B * ‖g a_1‖) ^ 2
    refine .of_forall fun x => ?_
    --> x : α  ⊢ ‖‖a (ε • p x) • f x + (ε * b (ε • p x)) • g x‖ ^ 2‖ ≤ (A * ‖f x‖ + 1 * B * ‖g x‖) ^ 2
    rw [norm_pow, norm_norm]; gcongr
    --> ⊢ ‖a (ε • p x) • f x + (ε * b (ε • p x)) • g x‖ ≤ A * ‖f x‖ + 1 * B * ‖g x‖
    refine norm_add_le_of_le ?_ ?_ <;> rw [norm_smul] <;> gcongr ?_ * _
    --> ⊢ ‖a (ε • p x)‖ ≤ A
    exacts [hA _, norm_mul_le_of_le (by simpa using hε) (hB _)]

theorem PlanePositive.schwartz (h : PlanePositive σ g1 g0) (ψ : 𝓢(ℂ, ℂ)) : 0 ≤ plane σ g1 g0 ψ := by
  obtain ⟨χ, hχ, h0⟩ : ∃ χ : ℂ → ℝ, Test χ ∧ χ 0 = 1 :=
    have b : ContDiffBump (0 : ℂ) := default
    ⟨b, ⟨b.contDiff, b.hasCompactSupport⟩, b.one_of_mem_closedBall (Metric.mem_closedBall_self b.rIn_pos.le)⟩
  have c := hχ.smooth.continuous
  --> c : Continuous χ
  have k (v) : ContinuousAt (fun ε : ℝ => kin v fun z => χ (ε • z) • ψ z) 0 := by
    refine (cutoff_continuous (b := fun z => fderiv ℝ χ z v) c hχ.compact (∂_{v} hχ.schwartz).continuous (hχ.compact.fderiv_apply ℝ v)
      continuous_id ((∂_{v} ψ).memLp 2) (ψ.memLp 2)).congr (.of_forall fun ε => ?_)
    --> ε : ℝ
    --> ⊢ (fun ε => ∫ (x : ℂ), ‖χ (ε • id x) • (∂_{v} ψ) x + (ε * (fderiv ℝ χ (ε • id x)) v) • ψ x‖ ^ 2) ε = … ε
    simp only [kin]; congr 1; ext z
    --> z : ℂ
    --> ⊢ ‖χ (ε • id z) • (∂_{v} ψ) z + (ε * (fderiv ℝ χ (ε • id z)) v) • ψ z‖ ^ 2 = ‖(fderiv ℝ (fun z => χ (ε • z) • ψ z) z) v‖ ^ 2
    have := ((hχ.deriv (ε • z)).comp z ((hasFDerivAt_id z).fun_const_smul ε)).fun_smul (ψ.hasFDerivAt z)
    --> this : HasFDerivAt (fun i => (χ ∘ HSMul.hSMul ε) i • ψ i) ((χ ∘ HSMul.hSMul ε) z • fderiv ℝ (⇑ψ) z + (fderiv ℝ χ (ε • z) ∘SL (ε • ContinuousLinearMap.id ℝ ℂ)).smulRight (ψ z)) z
    rw [show fderiv ℝ (fun z => χ (ε • z) • ψ z) z = _ from this.fderiv]
    --> ⊢ … = ‖((χ ∘ HSMul.hSMul ε) z • fderiv ℝ (⇑ψ) z + (fderiv ℝ χ (ε • z) ∘SL (ε • ContinuousLinearMap.id ℝ ℂ)).smulRight (ψ z)) v‖ ^ 2
    simp [-Complex.real_smul, lineDerivOp_apply_eq_fderiv]
  have n : ContinuousAt (fun ε : ℝ => ∫ z, ‖χ (ε • z) • ψ z‖ ^ 2) 0 := by
    simpa using cutoff_continuous c hχ.compact continuous_zero .zero continuous_id (ψ.memLp 2) (ψ.memLp 2)
  have l (ω) : ContinuousAt (fun ε : ℝ => line ω fun z => χ (ε • z) • ψ z) 0 := by
    simpa [line, onLine] using cutoff_continuous c hχ.compact continuous_zero .zero (isometry_line ω).continuous
      ((onLine ω ψ).memLp 2) ((onLine ω ψ).memLp 2)
  have lim : ContinuousAt (fun ε : ℝ => plane σ g1 g0 fun z => χ (ε • z) • ψ z) 0 :=
    ((((k _).add (k _)).div_const _).add n).add (((((l _).add (l _)).const_mul _).add ((l _).const_mul _)).div_const _)
  refine (ge_of_tendsto (lim.tendsto.mono_left (nhdsWithin_le_nhds (s := Ioi 0)))
    (eventually_nhdsWithin_of_forall fun ε (hε : 0 < ε) => ?_)).trans_eq (by simp [h0])
  --> ε : ℝ;  hε : 0 < ε  ⊢ 0 ≤ plane σ g1 g0 fun z => χ (ε • z) • ψ z
  have t : Test fun z => χ (ε • z) • ψ z := ⟨(hχ.smooth.comp (contDiff_const_smul ε)).smul (ψ.smooth ⊤),
    (hχ.compact.comp_smul hε.ne').smul_right⟩
  rw [plane_parts t]
  --> ⊢ 0 ≤ (plane σ g1 g0 fun z => Complex.reCLM (χ (ε • z) • ψ z)) + plane σ g1 g0 fun z => Complex.imCLM (χ (ε • z) • ψ z)
  exact add_nonneg (h _ (t.part _)) (h _ (t.part _))

end Trion
end

/-! ## Removing the centre of mass -/
noncomputable section
namespace Trion
open MeasureTheory Real Set Filter Topology
open Complex (I)

/-- `energy` and `Claim`, for any parameters. -/
def energyOf (M g : ℝ) (ψ : (Fin 3 → ℝ) → ℝ) : ℝ :=
  (∫ x, ∑ i, fderiv ℝ ψ x (Pi.single i 1) ^ 2 / (2 * ![1, 1, M] i)) +
    ∫ a : ℝ, ∫ b : ℝ, (g * ψ ![a, a, b] ^ 2 - ψ ![a, b, a] ^ 2 - ψ ![b, a, a] ^ 2)

def Holds (M g E : ℝ) : Prop :=
  ∀ ψ : (Fin 3 → ℝ) → ℝ, ContDiff ℝ (⊤ : ℕ∞) ψ → HasCompactSupport ψ → E * (∫ x, ψ x ^ 2) ≤ energyOf M g ψ

section
variable {V W : Type} [NormedAddCommGroup V] [NormedSpace ℝ V] [FiniteDimensional ℝ V]
  [NormedAddCommGroup W] [NormedSpace ℝ W]

lemma Test.linear {ψ : W → ℝ} (h : Test ψ) {f : V → W} (hf : IsLinearMap ℝ f) (hi : ∀ v, f v = 0 → v = 0) :
    Test fun v => ψ (f v) :=
  ⟨h.smooth.comp (hf.mk' f).toContinuousLinearMap.contDiff,
    h.compact.comp_isClosedEmbedding (LinearMap.isClosedEmbedding_of_injective (f := hf.mk' f) (LinearMap.ker_eq_bot'.2 hi))⟩

variable [MeasurableSpace V] [BorelSpace V] (μ : Measure V) [μ.IsAddHaarMeasure] {ψ : V → ℝ}

omit [FiniteDimensional ℝ V] in
lemma Test.sq (h : Test ψ) : Integrable (fun v => ψ v ^ 2) μ :=
  (h.smooth.continuous.memLp_of_hasCompactSupport h.compact).integrable_sq

omit [FiniteDimensional ℝ V] in
lemma Test.deriv_sq (h : Test ψ) (w : V) : Integrable (fun v => fderiv ℝ ψ v w ^ 2) μ :=
  (((h.smooth.continuous_fderiv (by simp)).clm_apply continuous_const).memLp_of_hasCompactSupport
    (h.compact.fderiv_apply ℝ w)).integrable_sq

lemma integral_linear (L : V →ₗ[ℝ] V) {d : ℝ} (hd : 0 < d) (hL : |L.det| = d) {F : V → ℝ} (hF : Integrable F μ) :
    ∫ v, F v ∂μ = d * ∫ v, F (L v) ∂μ := by
  have e := Measure.map_linearMap_addHaar_eq_smul_addHaar μ (f := L) (abs_pos.1 (hL ▸ hd))
  --> e : Measure.map (⇑L) μ = ENNReal.ofReal |(LinearMap.det L)⁻¹| • μ
  rw [← integral_map L.continuous_of_finiteDimensional.aemeasurable (e ▸ hF.1.smul_measure _), e, integral_smul_measure,
    ENNReal.toReal_ofReal (abs_nonneg _), abs_inv, hL, smul_eq_mul, mul_inv_cancel_left₀ hd.ne']
end

lemma integral_pair {F : ℝ × ℝ → ℝ} (hF : Integrable F (volume.prod volume)) (p q : ℝ) {d : ℝ} (hd : 0 < d) (h : |q - p| = d) :
    ∫ v, F v ∂volume.prod volume = d * ∫ v : ℝ × ℝ, F (v.1 + p * v.2, v.1 + q * v.2) ∂volume.prod volume := by
  rw [integral_linear _ (Matrix.toLin (.finTwoProd ℝ) (.finTwoProd ℝ) !![1, p; 1, q]) hd (by simpa [LinearMap.det_toLin]) hF]
  --> ⊢ d * ∫ (v : ℝ × ℝ), F (((Matrix.toLin (Module.Basis.finTwoProd ℝ) (Module.Basis.finTwoProd ℝ)) !![1, p; 1, q]) v) ∂volume.prod volume = …
  simp only [Matrix.toLin_finTwoProd_apply, one_mul]

def jacobi (α ν : ℝ) (p : ℝ × ℂ) : Fin 3 → ℝ :=
  ![p.1 + α * p.2.re + α * ν * p.2.im, p.1 + -α * p.2.re + α * ν * p.2.im, p.1 + α * (ν - 1 / ν) * p.2.im]

lemma jacobi_equiv {α ν : ℝ} (hα : 0 < α) (hν : 0 < ν) : ∃ A : (ℝ × ℂ) ≃L[ℝ] (Fin 3 → ℝ), ⇑A = jacobi α ν :=
  ⟨LinearEquiv.toContinuousLinearEquiv
    { toFun := jacobi α ν
      invFun x := (ν ^ 2 * x 2 + (1 - ν ^ 2) * (x 0 + x 1) / 2, ⟨(x 0 - x 1) / (2 * α), ν / α * ((x 0 + x 1) / 2 - x 2)⟩)
      map_add' p q := by ext i; /-> i : Fin 3  ⊢ jacobi α ν (p + q) i = (jacobi α ν p + jacobi α ν q) i -/ fin_cases i <;> simp [jacobi] <;> ring
      map_smul' p q := by ext i; /-> i : Fin 3  ⊢ jacobi α ν (p • q) i = ((RingHom.id ℝ) p • jacobi α ν q) i -/ fin_cases i <;> simp [jacobi] <;> ring
      left_inv p := by refine Prod.ext ?_ (Complex.ext ?_ ?_) <;> simp [jacobi] <;> field_simp <;> ring
      right_inv x := by ext i; fin_cases i <;> simp [jacobi] <;> field_simp <;> ring }, rfl⟩

lemma integral_jacobi {α ν : ℝ} (hα : 0 < α) (hν : 0 < ν) {F : (Fin 3 → ℝ) → ℝ} (hF : Integrable F) :
    ∫ x, F x = 2 * α ^ 2 / ν * ∫ p, F (jacobi α ν p) ∂volume.prod volume := by
  have hd : 0 < 2 * α ^ 2 / ν := by positivity
  rw [integral_linear _ (Matrix.toLin' !![1, α, α * ν; 1, -α, α * ν; 1, 0, α * (ν - 1 / ν)]) hd (by
    --> ⊢ |LinearMap.det (Matrix.toLin' !![1, α, α * ν; 1, -α, α * ν; 1, 0, α * (ν - 1 / ν)])| = 2 * α ^ 2 / ν
    rw [LinearMap.det_toLin', ← abs_of_pos hd]; congr 1; simp [Matrix.det_fin_three]; ring) hF]
  --> ⊢ 2 * α ^ 2 / ν * ∫ (v : Fin 3 → ℝ), F ((Matrix.toLin' !![1, α, α * ν; 1, -α, α * ν; 1, 0, α * (ν - 1 / ν)]) v) = …
  have m : MeasurePreserving ((MeasurableEquiv.piFinSuccAbove (fun _ : Fin 3 => ℝ) 0).trans
      ((MeasurableEquiv.refl ℝ).prodCongr Complex.measurableEquivPi.symm)) volume (volume.prod volume) :=
    ((MeasurePreserving.id volume).prod Complex.volume_preserving_equiv_pi.symm).comp
      (volume_preserving_piFinSuccAbove (fun _ : Fin 3 => ℝ) 0)
  --> m : MeasurePreserving (⇑((MeasurableEquiv.piFinSuccAbove (fun x => ℝ) 0).trans ((MeasurableEquiv.refl ℝ).prodCongr Complex.measurableEquivPi.symm))) volume (volume.prod volume)
  rw [← m.integral_comp']
  --> ⊢ … = 2 * α ^ 2 / ν * ∫ (x : Fin (2 + 1) → ℝ), F (jacobi α ν (((MeasurableEquiv.piFinSuccAbove (fun x => ℝ) 0).trans ((MeasurableEquiv.refl ℝ).prodCongr Complex.measurableEquivPi.symm)) x))
  congr 2; ext x; congr 1
  --> x : Fin 3 → ℝ  ⊢ … x = jacobi α ν …
  change _ = jacobi α ν (x 0, Complex.measurableEquivPi.symm fun i => x i.succ)
  --> ⊢ … = jacobi α ν (x 0, Complex.measurableEquivPi.symm fun i => x i.succ)
  ext i; /-> i : Fin 3  ⊢ … x i = jacobi α ν … i -/ fin_cases i <;> simp [jacobi, dotProduct, Fin.sum_univ_three]

lemma integral_plane (σ g1 g0 : ℝ) {Ψ : ℝ × ℂ → ℝ} (h : Test Ψ) : ∫ X, plane σ g1 g0 (fun z => Ψ (X, z)) =
    ((∫ p, fderiv ℝ Ψ p (0, 1) ^ 2 ∂volume.prod volume) + ∫ p, fderiv ℝ Ψ p (0, I) ^ 2 ∂volume.prod volume) / (4 * π ^ 2) +
      (∫ p, Ψ p ^ 2 ∂volume.prod volume) + (g1 * ((∫ v : ℝ × ℝ, Ψ (v.1, v.2 • dir σ) ^ 2 ∂volume.prod volume) +
        ∫ v : ℝ × ℝ, Ψ (v.1, v.2 • dir (-σ)) ^ 2 ∂volume.prod volume) +
          g0 * ∫ v : ℝ × ℝ, Ψ (v.1, v.2 • dir (π / 2)) ^ 2 ∂volume.prod volume) / π := by
  have d (X z v) : fderiv ℝ (fun z => Ψ (X, z)) z v = fderiv ℝ Ψ (X, z) (0, v) :=
    congrArg (· v) ((h.deriv (X, z)).comp z (hasFDerivAt_prodMk_right X z)).fderiv
  have l (ω) := (h.linear (f := fun v : ℝ × ℝ => (v.1, v.2 • dir ω)) ⟨fun _ _ => by simp [add_mul], fun _ _ => by simp [mul_assoc]⟩
    fun v hv => by
      --> ω : ℝ;  v : ℝ × ℝ;  hv : (v.1, v.2 • dir ω) = 0  ⊢ v = 0
      have : dir ω ≠ 0 := fun h => by simpa [h] using norm_dir ω
      simpa [this, Prod.ext_iff] using hv).sq (volume.prod volume)
  --> l : ∀ (ω : ℝ), Integrable (fun v => Ψ (v.1, v.2 • dir ω) ^ 2) (volume.prod volume)
  have k := h.deriv_sq (volume.prod volume)
  --> k : ∀ (w : ℝ × ℂ), Integrable (fun v => (fderiv ℝ Ψ v) w ^ 2) (volume.prod volume)
  have n := h.sq (volume.prod volume)
  --> n : Integrable (fun v => Ψ v ^ 2) (volume.prod volume)
  have l' (ω) := (l ω).integral_prod_left
  --> l' : ∀ (ω : ℝ), Integrable (fun x => ∫ (y : ℝ), Ψ ((x, y).1, (x, y).2 • dir ω) ^ 2) volume
  have k' (v) := (k v).integral_prod_left
  --> k' : ∀ (v : ℝ × ℂ), Integrable (fun x => ∫ (y : ℂ), (fderiv ℝ Ψ (x, y)) v ^ 2) volume
  simp only at l'
  --> l' : ∀ (ω : ℝ), Integrable (fun x => ∫ (y : ℝ), Ψ (x, y • dir ω) ^ 2) volume
  simp only [plane, kin, line, d, Real.norm_eq_abs, sq_abs, integral_prod _ (l _), integral_prod _ (k _), integral_prod _ n]
  have a := ((k' (0, 1)).fun_add (k' (0, I))).div_const (4 * π ^ 2)
  --> a : Integrable (fun x => ((∫ (y : ℂ), (fderiv ℝ Ψ (x, y)) (0, 1) ^ 2) + ∫ (y : ℂ), (fderiv ℝ Ψ (x, y)) (0, I) ^ 2) / (4 * π ^ 2)) volume
  --> ⊢ (long)
  have b := ((l' σ).fun_add (l' (-σ))).const_mul g1
  --> b : Integrable (fun x => g1 * ((∫ (y : ℝ), Ψ (x, y • dir σ) ^ 2) + ∫ (y : ℝ), Ψ (x, y • dir (-σ)) ^ 2)) volume
  --> ⊢ (long)
  rw [integral_add (a.fun_add n.integral_prod_left) ((b.fun_add ((l' _).const_mul _)).div_const _),
    integral_add a n.integral_prod_left, integral_div, integral_div, integral_add (k' _) (k' _),
    integral_add b ((l' _).const_mul _), integral_const_mul, integral_const_mul, integral_add (l' _) (l' _)]

lemma energy_jacobi {M g α ν σ : ℝ} (hα : 0 < α) (hν : 0 < ν) (hc : 0 < cos σ) (hs : sin σ = ν * cos σ)
    (hM : (2 * M)⁻¹ = (1 - ν ^ 2) / (4 * ν ^ 2)) {A : (ℝ × ℂ) ≃L[ℝ] (Fin 3 → ℝ)} (hA : ⇑A = jacobi α ν)
    {ψ : (Fin 3 → ℝ) → ℝ} (h : Test ψ) :
    energyOf M g ψ + (π / α) ^ 2 * ∫ x, ψ x ^ 2 =
      2 * π ^ 2 / ν * (∫ X, plane σ (-sin σ / (π / α)) (g / 2 / (π / α)) fun z => (ψ ∘ A) (X, z)) +
        α ^ 2 * (1 - ν ^ 2) / (2 * ν) * ∫ p, fderiv ℝ (ψ ∘ A) p (1, 0) ^ 2 ∂volume.prod volume := by
  have hΨ : Test (ψ ∘ A) := ⟨h.smooth.comp A.contDiff, h.compact.comp_homeomorph A.toHomeomorph⟩
  have k := hΨ.deriv_sq (volume.prod volume)
  --> k : ∀ (w : ℝ × ℂ), Integrable (fun v => (fderiv ℝ (ψ ∘ ⇑A) v) w ^ 2) (volume.prod volume)
  have e1 (p) : ∑ i, fderiv ℝ ψ (jacobi α ν p) (Pi.single i 1) ^ 2 / (2 * ![1, 1, M] i) =
      (fderiv ℝ (ψ ∘ A) p (0, 1) ^ 2 + fderiv ℝ (ψ ∘ A) p (0, I) ^ 2) / (4 * α ^ 2) +
        (1 - ν ^ 2) / 4 * fderiv ℝ (ψ ∘ A) p (1, 0) ^ 2 := by
    rw [((h.deriv _).comp p A.hasFDerivAt).fderiv]
    --> ⊢ … = ((fderiv ℝ ψ (A p) ∘SL ↑A) (0, 1) ^ 2 + (fderiv ℝ ψ (A p) ∘SL ↑A) (0, I) ^ 2) / (4 * α ^ 2) + (1 - ν ^ 2) / 4 * (fderiv ℝ ψ (A p) ∘SL ↑A) (1, 0) ^ 2
    simp only [ContinuousLinearMap.comp_apply, ContinuousLinearEquiv.coe_coe, hA]
    --> ⊢ … = ((fderiv ℝ ψ (jacobi α ν p)) (jacobi α ν (0, 1)) ^ 2 + (fderiv ℝ ψ (jacobi α ν p)) (jacobi α ν (0, I)) ^ 2) / (4 * α ^ 2) + (1 - ν ^ 2) / 4 * (fderiv ℝ ψ (jacobi α ν p)) (jacobi α ν (1, 0)) ^ 2
    generalize fderiv ℝ ψ (jacobi α ν p) = D
    --> D : (Fin 3 → ℝ) →L[ℝ] ℝ
    --> ⊢ ∑ i, D (Pi.single i 1) ^ 2 / (2 * ![1, 1, M] i) = (D (jacobi α ν (0, 1)) ^ 2 + D (jacobi α ν (0, I)) ^ 2) / (4 * α ^ 2) + (1 - ν ^ 2) / 4 * D (jacobi α ν (1, 0)) ^ 2
    have e (v) : D (jacobi α ν v) = ∑ i, jacobi α ν v i * D (Pi.single i 1) := by
      conv_lhs => rw [pi_eq_sum_univ' (jacobi α ν v)]
      --> ⊢ D (∑ i, jacobi α ν v i • Pi.single i 1) = ∑ i, jacobi α ν v i * D (Pi.single i 1)
      simp only [map_sum, map_smul, smul_eq_mul]
    simp only [e, Fin.sum_univ_three, Matrix.cons_val, div_eq_mul_inv _ (2 * M), hM]
    simp [jacobi]; field_simp; /-> ⊢ (D (Pi.single 0 1) ^ 2 + D (Pi.single 1 1) ^ 2) * ν ^ 2 * 4 + 2 * D (Pi.single 2 1) ^ 2 * (1 - ν ^ 2) = 2 * (ν ^ 2 * (D (Pi.single 0 1) + -D (Pi.single 1 1)) ^ 2 + (ν ^ 2 * (D (Pi.single 0 1) + D (Pi.single 1 1)) + D (Pi.single 2 1) * (ν ^ 2 - 1)) ^ 2 + ν ^ 2 * (1 - ν ^ 2) * (D (Pi.single 0 1) + D (Pi.single 1 1) + D (Pi.single 2 1)) ^ 2) -/ ring
  have i0 := (h.linear (f := fun v : ℝ × ℝ => ![v.1, v.1, v.2]) ⟨by simp, by simp⟩ (by simp +contextual)).sq (volume.prod volume)
  --> i0 : Integrable (fun v => ψ ![v.1, v.1, v.2] ^ 2) (volume.prod volume)
  have i1 := (h.linear (f := fun v : ℝ × ℝ => ![v.1, v.2, v.1]) ⟨by simp, by simp⟩ (by simp +contextual)).sq (volume.prod volume)
  --> i1 : Integrable (fun v => ψ ![v.1, v.2, v.1] ^ 2) (volume.prod volume)
  have i2 := (h.linear (f := fun v : ℝ × ℝ => ![v.2, v.1, v.1]) ⟨by simp, by simp⟩ (by simp +contextual)).sq (volume.prod volume)
  --> i2 : Integrable (fun v => ψ ![v.2, v.1, v.1] ^ 2) (volume.prod volume)
  have e2 := integral_prod _ (((i0.const_mul g).sub' i1).sub' i2)
  --> e2 : ∫ (z : ℝ × ℝ), g * ψ ![z.1, z.1, z.2] ^ 2 - ψ ![z.1, z.2, z.1] ^ 2 - ψ ![z.2, z.1, z.1] ^ 2 ∂volume.prod volume = ∫ (x : ℝ) (y : ℝ), g * ψ ![(x, y).1, (x, y).1, (x, y).2] ^ 2 - ψ ![(x, y).1, (x, y).2, (x, y).1] ^ 2 - ψ ![(x, y).2, (x, y).1, (x, y).1] ^ 2
  simp only at e2
  --> e2 : … = ∫ (x : ℝ) (y : ℝ), g * ψ ![x, x, y] ^ 2 - ψ ![x, y, x] ^ 2 - ψ ![y, x, x] ^ 2
  have d0 : 0 < α / ν := by positivity
  have d1 : 0 < 2 * α * cos σ := by positivity
  have a1 : |α * (ν * sin σ + cos σ) - α * (ν * sin σ - cos σ)| = 2 * α * cos σ := by rw [← abs_of_pos d1]; congr 1; /-> ⊢ α * (ν * sin σ + cos σ) - α * (ν * sin σ - cos σ) = 2 * α * cos σ -/ ring
  have a2 : |-α * (ν * sin σ + cos σ) - α * (cos σ - ν * sin σ)| = 2 * α * cos σ := by rw [← abs_of_pos d1, ← abs_neg]; congr 1; /-> ⊢ -(-α * (ν * sin σ + cos σ) - α * (cos σ - ν * sin σ)) = 2 * α * cos σ -/ ring
  have p0 (v : ℝ × ℝ) : ![v.1 + α * ν * v.2, v.1 + α * ν * v.2, v.1 + α * (ν - 1 / ν) * v.2] = jacobi α ν (v.1, v.2 • dir (π / 2)) := by
    ext i; /-> i : Fin (Nat.succ 0).succ.succ  ⊢ ![v.1 + α * ν * v.2, v.1 + α * ν * v.2, v.1 + α * (ν - 1 / ν) * v.2] i = jacobi α ν (v.1, v.2 • dir (π / 2)) i -/ fin_cases i <;> simp [jacobi, dir]
  have p1 (v : ℝ × ℝ) : ![v.1 + α * (cos σ - ν * sin σ) * v.2, v.1 + -α * (ν * sin σ + cos σ) * v.2, v.1 + α * (cos σ - ν * sin σ) * v.2] =
      jacobi α ν (v.1, v.2 • dir (-σ)) := by
    ext i; /-> i : Fin (Nat.succ 0).succ.succ  ⊢ … i = jacobi α ν (v.1, v.2 • dir (-σ)) i -/ fin_cases i <;> simp [jacobi, dir, hs] <;> field_simp <;> ring
  have p2 (v : ℝ × ℝ) : ![v.1 + α * (ν * sin σ + cos σ) * v.2, v.1 + α * (ν * sin σ - cos σ) * v.2, v.1 + α * (ν * sin σ - cos σ) * v.2] =
      jacobi α ν (v.1, v.2 • dir σ) := by
    ext i; /-> i : Fin (Nat.succ 0).succ.succ  ⊢ … i = jacobi α ν (v.1, v.2 • dir σ) i -/ fin_cases i <;> simp [jacobi, dir, hs] <;> field_simp <;> ring
  rw [integral_plane _ _ _ hΨ, energyOf, ← e2, integral_sub ((i0.const_mul g).sub' i1) i2, integral_sub (i0.const_mul g) i1,
    integral_const_mul, integral_pair i0 (α * ν) (α * (ν - 1 / ν)) d0 (by rw [← abs_of_pos d0, ← abs_neg]; congr 1; /-> ⊢ -(α * (ν - 1 / ν) - α * ν) = α / ν -/ ring),
    integral_pair i1 _ _ d1 a2, integral_pair i2 _ _ d1 a1, integral_jacobi hα hν (h.sq _),
    integral_jacobi hα hν (integrable_finsetSum _ fun i _ => (h.deriv_sq _ _).div_const _)]
  simp only [e1, p0, p1, p2]
  rw [integral_add (((k _).fun_add (k _)).div_const _) ((k _).const_mul _), integral_div, integral_add (k _) (k _), integral_const_mul]
  simp only [Function.comp_apply, ← hA]
  rw [hs]; field_simp; ring

def angle (M : ℝ) : ℝ := arctan √(M / (M + 2))

lemma angle_mem {M : ℝ} (hM : 0 < M) : angle M ∈ Ioo 0 (π / 4) :=
  ⟨arctan_pos.2 (by positivity), arctan_one ▸ arctan_strictMono ((sqrt_lt' one_pos).2 (by rw [div_lt_iff₀] <;> linarith))⟩

lemma reduction {M E : ℝ} (hM : 0 < M) (hE : E < 0) (g : ℝ) : ∃ A : (ℝ × ℂ) ≃L[ℝ] (Fin 3 → ℝ), ∃ J c : ℝ, 0 < J ∧ 0 ≤ c ∧
    ∀ ψ, Test ψ → energyOf M g ψ + -E * ∫ x, ψ x ^ 2 =
      J * (∫ X, plane (angle M) (-sin (angle M) / √(-E)) (g / 2 / √(-E)) fun z => (ψ ∘ A) (X, z)) +
        c * ∫ p, fderiv ℝ (ψ ∘ A) p (1, 0) ^ 2 ∂volume.prod volume := by
  have hE' : 0 < -E := by linarith
  have hα : 0 < π / √(-E) := by positivity
  have hν : 0 < √(M / (M + 2)) := by positivity
  have h2 : √(M / (M + 2)) ^ 2 = M / (M + 2) := sq_sqrt (by positivity)
  obtain ⟨A, hA⟩ := jacobi_equiv hα hν
  --> A : (ℝ × ℂ) ≃L[ℝ] Fin 3 → ℝ;  hA : ⇑A = jacobi (π / √(-E)) √(M / (M + 2))
  have := fun ψ => energy_jacobi (ψ := ψ) (M := M) (g := g) (σ := angle M) hα hν (cos_arctan_pos _)
    (by rw [angle, sin_arctan, cos_arctan]; ring) (by rw [h2]; field_simp; ring) hA
  --> this : ∀ (ψ : (Fin 3 → ℝ) → ℝ), Test ψ → energyOf M g ψ + (π / (π / √(-E))) ^ 2 * ∫ (x : Fin 3 → ℝ), ψ x ^ 2 = (2 * π ^ 2 / √(M / (M + 2)) * ∫ (X : ℝ), plane (angle M) (-sin (angle M) / (π / (π / √(-E)))) (g / 2 / (π / (π / √(-E)))) fun z => (ψ ∘ ⇑A) (X, z)) + (π / √(-E)) ^ 2 * (1 - √(M / (M + 2)) ^ 2) / (2 * √(M / (M + 2))) * ∫ (p : ℝ × ℂ), (fderiv ℝ (ψ ∘ ⇑A) p) (1, 0) ^ 2 ∂volume.prod volume
  rw [div_div_cancel₀ pi_ne_zero, sq_sqrt hE'.le, h2, one_sub_div (by positivity), add_sub_cancel_left] at this
  --> this : ∀ (ψ : (Fin 3 → ℝ) → ℝ), Test ψ → energyOf M g ψ + -E * ∫ (x : Fin 3 → ℝ), ψ x ^ 2 = (2 * π ^ 2 / √(M / (M + 2)) * ∫ (X : ℝ), plane (angle M) (-sin (angle M) / √(-E)) (g / 2 / √(-E)) fun z => (ψ ∘ ⇑A) (X, z)) + (π / √(-E)) ^ 2 * (2 / (M + 2)) / (2 * √(M / (M + 2))) * …
  exact ⟨A, _, _, by positivity, by positivity, this⟩

theorem holds_of_positive {M g E : ℝ} (hM : 0 < M) (hE : E < 0)
    (h : Positive (angle M) (-sin (angle M) / √(-E)) (g / 2 / √(-E))) : Holds M g E := by
  intro ψ h1 h2
  --> ψ : (Fin 3 → ℝ) → ℝ;  h1 : ContDiff ℝ (↑⊤) ψ;  h2 : HasCompactSupport ψ
  --> ⊢ E * ∫ (x : Fin 3 → ℝ), ψ x ^ 2 ≤ energyOf M g ψ
  obtain ⟨A, J, c, hJ, hc, e⟩ := reduction hM hE g
  --> A : (ℝ × ℂ) ≃L[ℝ] Fin 3 → ℝ;  J c : ℝ;  hJ : 0 < J;  hc : 0 ≤ c
  --> e : ∀ (ψ : (Fin 3 → ℝ) → ℝ), Test ψ → energyOf M g ψ + -E * ∫ (x : Fin 3 → ℝ), ψ x ^ 2 = (J * ∫ (X : ℝ), plane (angle M) (-sin (angle M) / √(-E)) (g / 2 / √(-E)) fun z => (ψ ∘ ⇑A) (X, z)) + c * ∫ (p : ℝ × ℂ), (fderiv ℝ (ψ ∘ ⇑A) p) (1, 0) ^ 2 ∂volume.prod volume
  refine le_of_sub_nonneg (le_of_le_of_eq ?_ ((e ψ ⟨h1, h2⟩).symm.trans (by ring)))
  --> ⊢ 0 ≤ (J * ∫ (X : ℝ), plane (angle M) (-sin (angle M) / √(-E)) (g / 2 / √(-E)) fun z => (ψ ∘ ⇑A) (X, z)) + c * ∫ (p : ℝ × ℂ), (fderiv ℝ (ψ ∘ ⇑A) p) (1, 0) ^ 2 ∂volume.prod volume
  refine add_nonneg (mul_nonneg hJ.le (integral_nonneg fun X => h.plane _ ⟨?_, ?_⟩)) (by positivity)
  --> X : ℝ  ⊢ ContDiff ℝ ↑⊤ fun z => (ψ ∘ ⇑A) (X, z)
  · exact (h1.comp A.contDiff).comp (contDiff_prodMk_right X)
  --> X : ℝ  ⊢ HasCompactSupport fun z => (ψ ∘ ⇑A) (X, z)
  · exact (h2.comp_homeomorph A.toHomeomorph).comp_isClosedEmbedding (g := fun z : ℂ => (X, z))
      (Isometry.of_dist_eq (by simp)).isClosedEmbedding

theorem form_of_holds {M g E : ℝ} (hM : 0 < M) (hE : E < 0) (h : Holds M g E) {Ξ : ℂ → ℝ} (hn : Nice mu Ξ) :
    0 ≤ form (angle M) (-sin (angle M) / √(-E)) (g / 2 / √(-E)) Ξ Ξ := by
  refine form_of_schwartz (PlanePositive.schwartz fun ψ hψ => ?_) hn
  --> ψ : ℂ → ℝ;  hψ : Test ψ  ⊢ 0 ≤ plane (angle M) (-sin (angle M) / √(-E)) (g / 2 / √(-E)) ψ
  obtain ⟨A, J, c, hJ, hc, e⟩ := reduction hM hE g
  --> A : (ℝ × ℂ) ≃L[ℝ] Fin 3 → ℝ;  J c : ℝ;  hJ : 0 < J;  hc : 0 ≤ c
  --> e : ∀ (ψ : (Fin 3 → ℝ) → ℝ), Test ψ → energyOf M g ψ + -E * ∫ (x : Fin 3 → ℝ), ψ x ^ 2 = (J * ∫ (X : ℝ), plane (angle M) (-sin (angle M) / √(-E)) (g / 2 / √(-E)) fun z => (ψ ∘ ⇑A) (X, z)) + c * ∫ (p : ℝ × ℂ), (fderiv ℝ (ψ ∘ ⇑A) p) (1, 0) ^ 2 ∂volume.prod volume
  generalize -sin (angle M) / √(-E) = g1, g / 2 / √(-E) = g0 at e ⊢
  --> g1 g0 : ℝ
  --> e : ∀ (ψ : (Fin 3 → ℝ) → ℝ), Test ψ → … = (J * ∫ (X : ℝ), plane (angle M) g1 g0 fun z => (ψ ∘ ⇑A) (X, z)) + …
  --> ⊢ 0 ≤ plane (angle M) g1 g0 ψ
  obtain ⟨χ, hχ, h0⟩ : ∃ χ : ℝ → ℝ, Test χ ∧ χ 0 = 1 :=
    have b : ContDiffBump (0 : ℝ) := default
    ⟨b, ⟨b.contDiff, b.hasCompactSupport⟩, b.one_of_mem_closedBall (Metric.mem_closedBall_self b.rIn_pos.le)⟩
  have pos : 0 < ∫ x, χ x ^ 2 := integral_pos_of_integrable_nonneg_nonzero (x := 0) (hχ.smooth.continuous.pow 2) (hχ.sq _)
    (fun _ => sq_nonneg _) (by simp [h0])
  have key (ε : ℝ) (hε : 0 < ε) : 0 ≤ J * (∫ x, χ x ^ 2) * plane (angle M) g1 g0 ψ +
      ε ^ 2 * (c * (∫ x, deriv χ x ^ 2) * ∫ z, ψ z ^ 2) := by
    set Ψ : ℝ × ℂ → ℝ := fun p => χ (ε * p.1) * ψ p.2 with hΨ
    have t : Test Ψ := ⟨(hχ.smooth.comp (by fun_prop)).mul (hψ.smooth.comp contDiff_snd),
      .intro (IsCompact.prod (hχ.compact.comp_smul hε.ne') hψ.compact) fun p hp => by
        --> p : ℝ × ℂ;  hp : p ∉ (tsupport fun x => χ (ε • x)) ×ˢ tsupport ψ  ⊢ Ψ p = 0
        by_contra h
        --> h : ¬Ψ p = 0  ⊢ False
        exact hp ⟨subset_tsupport _ (left_ne_zero_of_mul h), subset_tsupport _ (right_ne_zero_of_mul h)⟩⟩
    have t' : Test (Ψ ∘ A.symm) := ⟨t.smooth.comp A.symm.contDiff, t.compact.comp_homeomorph A.symm.toHomeomorph⟩
    have a := e _ t'
    --> a : energyOf M g (Ψ ∘ ⇑A.symm) + -E * ∫ (x : Fin 3 → ℝ), (Ψ ∘ ⇑A.symm) x ^ 2 = (J * ∫ (X : ℝ), plane (angle M) g1 g0 fun z => ((Ψ ∘ ⇑A.symm) ∘ ⇑A) (X, z)) + c * ∫ (p : ℝ × ℂ), (fderiv ℝ ((Ψ ∘ ⇑A.symm) ∘ ⇑A) p) (1, 0) ^ 2 ∂volume.prod volume
    have b := h _ t'.1 t'.2
    --> b : E * ∫ (x : Fin 3 → ℝ), (Ψ ∘ ⇑A.symm) x ^ 2 ≤ energyOf M g (Ψ ∘ ⇑A.symm)
    rw [show (Ψ ∘ A.symm) ∘ A = Ψ by ext; simp] at a
    --> a : … = (J * ∫ (X : ℝ), plane (angle M) g1 g0 fun z => Ψ (X, z)) + c * ∫ (p : ℝ × ℂ), (fderiv ℝ Ψ p) (1, 0) ^ 2 ∂volume.prod volume
    have d (p : ℝ × ℂ) : fderiv ℝ Ψ p (1, 0) ^ 2 = ε ^ 2 * (deriv χ (ε * p.1) ^ 2 * ψ p.2 ^ 2) := by
      have := ((hχ.deriv _).hasDerivAt.comp_hasFDerivAt p ((hasFDerivAt_fst (𝕜 := ℝ)).const_mul ε)).fun_mul
        ((hψ.deriv _).comp p hasFDerivAt_snd)
      --> this : HasFDerivAt (fun i => (χ ∘ fun y => ε * y.1) i * (ψ ∘ Prod.snd) i) ((χ ∘ fun y => ε * y.1) p • fderiv ℝ ψ p.2 ∘SL ContinuousLinearMap.snd ℝ ℝ ℂ + (ψ ∘ Prod.snd) p • (fderiv ℝ χ (ε * p.1)) 1 • ε • ContinuousLinearMap.fst ℝ ℝ ℂ) p
      rw [show fderiv ℝ Ψ p = _ from this.fderiv]; simp; /-> ⊢ (ψ p.2 * (deriv χ (ε * p.1) * ε)) ^ 2 = ε ^ 2 * (deriv χ (ε * p.1) ^ 2 * ψ p.2 ^ 2) -/ ring
    have s (k : ℝ) : plane (angle M) g1 g0 (fun z => k * ψ z) = k ^ 2 * plane (angle M) g1 g0 ψ := by
      simp [plane, kin, line, ((hψ.deriv _).const_mul k).fderiv, mul_pow, integral_const_mul]; ring
    simp only [d, integral_const_mul, show ∀ X z, Ψ (X, z) = χ (ε * X) * ψ z from fun _ _ => rfl, s, integral_mul_const] at a
    --> a : … = J * ((∫ (a : ℝ), χ (ε * a) ^ 2) * plane (angle M) g1 g0 ψ) + c * (ε ^ 2 * ∫ (a : ℝ × ℂ), deriv χ (ε * a.1) ^ 2 * ψ a.2 ^ 2 ∂volume.prod volume)
    rw [integral_prod_mul (fun X => deriv χ (ε * X) ^ 2) (fun z => ψ z ^ 2), Measure.integral_comp_mul_left (fun x => χ x ^ 2),
      Measure.integral_comp_mul_left (fun x => deriv χ x ^ 2), smul_eq_mul, smul_eq_mul] at a
    --> a : … = J * ((|ε⁻¹| * ∫ (y : ℝ), χ y ^ 2) * plane (angle M) g1 g0 ψ) + c * (ε ^ 2 * ((|ε⁻¹| * ∫ (y : ℝ), deriv χ y ^ 2) * ∫ (y : ℂ), ψ y ^ 2 ∂volume))
    exact nonneg_of_mul_nonneg_right (by linarith) (show 0 < |ε⁻¹| by positivity)
  refine nonneg_of_mul_nonneg_right (ge_of_tendsto (x := 𝓝[>] 0) ?_ (eventually_nhdsWithin_of_forall key)) (mul_pos hJ pos)
  --> ⊢ Tendsto (fun x => (J * ∫ (x : ℝ), χ x ^ 2) * plane (angle M) g1 g0 ψ + x ^ 2 * ((c * ∫ (x : ℝ), deriv χ x ^ 2) * ∫ (z : ℂ), ψ z ^ 2)) (𝓝[>] 0) (𝓝 ((J * ∫ (x : ℝ), χ x ^ 2) * plane (angle M) g1 g0 ψ))
  exact (Continuous.tendsto' (by fun_prop) 0 _ (by simp)).mono_left nhdsWithin_le_nhds

end Trion
end

/-! ## Complex analysis on a strip: Cauchy's and Poisson's formulas, and the trapezoid rule -/
noncomputable section
namespace Trion
open MeasureTheory Real Set Filter Topology
open Complex (I)

lemma integral_exp_neg_abs {c : ℝ} (hc : 0 < c) : ∫ x : ℝ, exp (-c * |x|) = 2 / c := by
  rw [integral_comp_abs (f := fun x => exp (-c * x)), integral_exp_mul_Ioi (by linarith)]; simp; ring

lemma integrable_exp_neg_abs {c : ℝ} (hc : 0 < c) : Integrable fun x : ℝ => exp (-c * |x|) :=
  .of_integral_ne_zero (by rw [integral_exp_neg_abs hc]; positivity)

/-- Analytic on a strip, and exponentially bounded. -/
def OnStrip (F : ℂ → ℂ) (d M c : ℝ) : Prop :=
  ∀ z : ℂ, |z.im| ≤ d → DifferentiableAt ℂ F z ∧ ‖F z‖ ≤ M * exp (-c * |z.re|)

variable {F : ℂ → ℂ} {d M c : ℝ}

lemma OnStrip.continuous (h : OnStrip F d M c) {y : ℝ} (hy : |y| ≤ d) : Continuous fun x : ℝ => F (x + y * I) :=
  continuous_iff_continuousAt.2 fun x =>
    ContinuousAt.comp (g := F) (h _ (by simpa)).1.continuousAt (by fun_prop)

lemma OnStrip.le (h : OnStrip F d M c) {y : ℝ} (hy : |y| ≤ d) (x : ℝ) : ‖F (x + y * I)‖ ≤ M * exp (-c * |x|) := by
  simpa using (h (x + y * I) (by simpa)).2

lemma OnStrip.integrable (h : OnStrip F d M c) (hc : 0 < c) {y : ℝ} (hy : |y| ≤ d) :
    Integrable fun x : ℝ => F (x + y * I) :=
  ((integrable_exp_neg_abs hc).const_mul M).mono' (h.continuous hy).aestronglyMeasurable (.of_forall (h.le hy))

lemma OnStrip.shift (h : OnStrip F d M c) (hc : 0 < c) {a b : ℝ} (ha : |a| ≤ d) (hb : |b| ≤ d) :
    ∫ x : ℝ, F (x + a * I) = ∫ x : ℝ, F (x + b * I) := by
  have hab {y} (hy : y ∈ uIcc a b) : |y| ≤ d := abs_le.2 (uIcc_subset_Icc (abs_le.1 ha) (abs_le.1 hb) hy)
  have side (s : ℝ → ℝ) (hs : ∀ R, |s R| = |R|) : Tendsto (fun R => ∫ y in a..b, F (s R + y * I)) atTop (𝓝 0) := by
    refine squeeze_zero_norm (fun R => intervalIntegral.norm_integral_le_of_norm_le_const
      fun y hy => h.le (hab (uIoc_subset_uIcc hy)) (s R)) ?_
    --> ⊢ Tendsto (fun R => M * rexp (-c * |s R|) * |b - a|) atTop (𝓝 0)
    simpa [hs] using ((tendsto_exp_atBot.comp (tendsto_abs_atTop_atTop.const_mul_atTop_of_neg
      (neg_lt_zero.2 hc))).const_mul M).mul_const |b - a|
  have long {y} (hy : |y| ≤ d) := intervalIntegral_tendsto_integral (h.integrable hc hy) tendsto_neg_atTop_atBot tendsto_id
  --> long : ∀ {y : ℝ}, |y| ≤ d → Tendsto (fun i => ∫ (x : ℝ) in -i..id i, F (↑x + ↑y * I)) atTop (𝓝 (∫ (x : ℝ), F (↑x + ↑y * I) ∂volume))
  have := (((long ha).sub (long hb)).add ((side id fun _ => rfl).const_smul I)).sub ((side _ abs_neg).const_smul I)
  --> this : Tendsto (fun x => (((∫ (x : ℝ) in -x..id x, F (↑x + ↑a * I)) - ∫ (x : ℝ) in -x..id x, F (↑x + ↑b * I)) + I • ∫ (y : ℝ) in a..b, F (↑(id x) + ↑y * I)) - I • ∫ (y : ℝ) in a..b, F (↑(-x) + ↑y * I)) atTop (𝓝 (∫ (x : ℝ), F (↑x + ↑a * I) ∂volume - ∫ (x : ℝ), F (↑x + ↑b * I) ∂volume + I • 0 - I • 0))
  have := tendsto_nhds_unique this (tendsto_const_nhds (x := (0 : ℂ)).congr fun R =>
    (Complex.integral_boundary_rect_eq_zero_of_differentiableOn F ⟨-R, a⟩ ⟨R, b⟩
      fun z hz => (h z (hab hz.2)).1.differentiableWithinAt).symm)
  --> this : ∫ (x : ℝ), F (↑x + ↑a * I) ∂volume - ∫ (x : ℝ), F (↑x + ↑b * I) ∂volume + I • 0 - I • 0 = 0
  simpa [sub_eq_zero] using this

lemma OnStrip.of_far (hd : ∀ z : ℂ, |z.im| ≤ d → DifferentiableAt ℂ F z)
    (h : ∀ z : ℂ, |z.im| ≤ d → 1 ≤ |z.re| → ‖F z‖ ≤ M * exp (-c * |z.re|)) : ∃ M', OnStrip F d M' c := by
  obtain ⟨B, hB⟩ := ((isCompact_Icc (a := (-1 : ℝ)) (b := 1)).reProdIm (isCompact_Icc (a := -d) (b := d))).exists_bound_of_continuousOn
    (f := fun z => ‖F z‖ / exp (-c * |z.re|)) fun z hz =>
      ((hd z (abs_le.2 hz.2)).continuousAt.norm.div (by fun_prop) (exp_ne_zero _)).continuousWithinAt
  --> B : ℝ;  hB : ∀ x ∈ Icc (-1) 1 ×ℂ Icc (-d) d, ‖‖F x‖ / rexp (-c * |x.re|)‖ ≤ B
  refine ⟨max M B, fun z hz => ⟨hd z hz, ?_⟩⟩
  --> z : ℂ;  hz : |z.im| ≤ d  ⊢ ‖F z‖ ≤ max M B * rexp (-c * |z.re|)
  rcases le_total 1 |z.re| with h1 | h1
  --> h1 : 1 ≤ |z.re|
  · exact (h z hz h1).trans (by gcongr; /-> ⊢ M ≤ max M B -/ exact le_max_left _ _)
  --> h1 : |z.re| ≤ 1
  · rw [← div_le_iff₀ (exp_pos _)]
    --> ⊢ ‖F z‖ / rexp (-c * |z.re|) ≤ max M B
    exact (le_abs_self _).trans ((hB z ⟨abs_le.1 h1, abs_le.1 hz⟩).trans (le_max_right _ _))

lemma cosh_parts (z : ℂ) : Complex.cosh z = ⟨cosh z.re * cos z.im, sinh z.re * sin z.im⟩ := by
  conv_lhs => rw [← Complex.re_add_im z, Complex.cosh_add, Complex.cosh_mul_I, Complex.sinh_mul_I]
  rw [Complex.mk_eq_add_mul_I]; push_cast; ring

lemma sinh_parts (z : ℂ) : Complex.sinh z = ⟨sinh z.re * cos z.im, cosh z.re * sin z.im⟩ := by
  conv_lhs => rw [← Complex.re_add_im z, Complex.sinh_add, Complex.cosh_mul_I, Complex.sinh_mul_I]
  rw [Complex.mk_eq_add_mul_I]; push_cast; ring

lemma norm_sinh_sq (z : ℂ) : ‖Complex.sinh z‖ ^ 2 = sinh z.re ^ 2 + sin z.im ^ 2 := by
  rw [Complex.sq_norm, sinh_parts, Complex.normSq_mk]
  --> ⊢ sinh z.re * cos z.im * (sinh z.re * cos z.im) + cosh z.re * sin z.im * (cosh z.re * sin z.im) = sinh z.re ^ 2 + sin z.im ^ 2
  linear_combination sinh z.re ^ 2 * cos_sq_add_sin_sq z.im + sin z.im ^ 2 * cosh_sq z.re

lemma norm_cosh_sq (z : ℂ) : ‖Complex.cosh z‖ ^ 2 = sinh z.re ^ 2 + cos z.im ^ 2 := by
  rw [Complex.sq_norm, cosh_parts, Complex.normSq_mk]
  linear_combination sinh z.re ^ 2 * cos_sq_add_sin_sq z.im + cos z.im ^ 2 * cosh_sq z.re

lemma far_bound {x n s : ℝ} (hx : 1 ≤ |x|) (hn : 0 ≤ n) (h : n ^ 2 = sinh x ^ 2 + s ^ 2) : exp |x| / 4 ≤ n := by
  refine le_trans ?_ (abs_le_of_sq_le_sq (a := sinh x) (by nlinarith) hn)
  --> ⊢ rexp |x| / 4 ≤ |sinh x|
  rw [abs_sinh, sinh_eq]
  --> ⊢ rexp |x| / 4 ≤ (rexp |x| - rexp (-|x|)) / 2
  linarith [add_one_le_exp |x|, exp_le_one_iff.2 (neg_nonpos.2 (abs_nonneg x))]

lemma OnStrip.div_cosh (h : OnStrip F d M c) (hd : d < π / 2) :
    ∃ M', OnStrip (fun z => F z / Complex.cosh z) d M' (c + 1) := by
  refine OnStrip.of_far (M := 4 * M) (fun z hz => (h z hz).1.div (by fun_prop) fun h0 => ?_) fun z hz h1 => ?_
  --> z : ℂ;  hz : |z.im| ≤ d;  h0 : Complex.cosh z = 0  ⊢ False
  · have := norm_cosh_sq z
    --> this : ‖Complex.cosh z‖ ^ 2 = sinh z.re ^ 2 + cos z.im ^ 2
    have hc := cos_pos_of_mem_Ioo (abs_lt.1 (hz.trans_lt hd))
    --> hc : 0 < cos z.im
    rw [h0, norm_zero] at this; /-> this : 0 ^ 2 = sinh z.re ^ 2 + cos z.im ^ 2 -/ nlinarith
  --> z : ℂ;  hz : |z.im| ≤ d;  h1 : 1 ≤ |z.re|
  --> ⊢ ‖F z / Complex.cosh z‖ ≤ 4 * M * rexp (-(c + 1) * |z.re|)
  · rw [norm_div]
    --> ⊢ ‖F z‖ / ‖Complex.cosh z‖ ≤ 4 * M * rexp (-(c + 1) * |z.re|)
    refine (div_le_div₀ ((norm_nonneg _).trans (h z hz).2) (h z hz).2 (by positivity)
      (far_bound h1 (norm_nonneg _) (norm_cosh_sq z))).trans_eq ?_
    --> ⊢ M * rexp (-c * |z.re|) / (rexp |z.re| / 4) = 4 * M * rexp (-(c + 1) * |z.re|)
    rw [show -(c + 1) * |z.re| = -c * |z.re| - |z.re| by ring, exp_sub]; /-> ⊢ M * rexp (-c * |z.re|) / (rexp |z.re| / 4) = 4 * M * (rexp (-c * |z.re|) / rexp |z.re|) -/ field_simp

lemma integral_sech {y : ℝ} (hy : |y| < π / 2) : ∫ x : ℝ, 1 / Complex.cosh (x + y * I) = π := by
  obtain ⟨M, h⟩ := OnStrip.div_cosh (F := fun _ => 1) (M := 1) (c := 0) (fun z _ => by simp) hy
  --> M : ℝ;  h : OnStrip (fun z => 1 / Complex.cosh z) |y| M (0 + 1)
  rw [h.shift (b := 0) (by norm_num) le_rfl (by simp), ← integral_univ_inv_one_add_sq,
    integral_subst hasDerivAt_sinh sinh_bijective (fun x => (1 + x ^ 2)⁻¹), ← integral_complex_ofReal]
  --> ⊢ ∫ (x : ℝ), 1 / Complex.cosh (↑x + ↑0 * I) = ∫ (x : ℝ), ↑(|cosh x| • (1 + sinh x ^ 2)⁻¹)
  congr 1; ext x
  --> x : ℝ  ⊢ 1 / Complex.cosh (↑x + ↑0 * I) = ↑(|cosh x| • (1 + sinh x ^ 2)⁻¹)
  have := cosh_pos x
  --> this : 0 < cosh x
  rw [abs_of_pos this, ← cosh_sq', smul_eq_mul, show cosh x * (cosh x ^ 2)⁻¹ = 1 / cosh x by field_simp]; /-> ⊢ 1 / Complex.cosh (↑x + ↑0 * I) = ↑(1 / cosh x) -/ simp

lemma OnStrip.integrable_div (h : OnStrip F d M c) (hc : -1 < c) {a y : ℝ} (ha : |a| ≤ d) (hy : |y| < π / 2) :
    Integrable fun x : ℝ => F (x + a * I) / Complex.cosh (x + y * I) := by
  obtain ⟨B, hB⟩ := OnStrip.div_cosh (F := fun _ => 1) (M := 1) (c := 0) (fun z _ => by simp) hy
  --> B : ℝ;  hB : OnStrip (fun z => 1 / Complex.cosh z) |y| B (0 + 1)
  simp only [div_eq_mul_one_div (F _)]
  --> ⊢ Integrable (fun x => F (↑x + ↑a * I) * (1 / Complex.cosh (↑x + ↑y * I))) volume
  refine ((integrable_exp_neg_abs (c := c + 1) (by linarith)).const_mul (M * B)).mono'
    ((h.continuous ha).mul (hB.continuous le_rfl)).aestronglyMeasurable (.of_forall fun x => ?_)
  --> x : ℝ  ⊢ ‖F (↑x + ↑a * I) * (1 / Complex.cosh (↑x + ↑y * I))‖ ≤ M * B * rexp (-(c + 1) * |x|)
  refine (norm_mul_le_of_le (h.le ha x) (hB.le le_rfl x)).trans_eq ?_
  --> ⊢ M * rexp (-c * |x|) * (B * rexp (-(0 + 1) * |x|)) = M * B * rexp (-(c + 1) * |x|)
  rw [mul_mul_mul_comm, ← exp_add]; /-> ⊢ M * B * rexp (-c * |x| + -(0 + 1) * |x|) = M * B * rexp (-(c + 1) * |x|) -/ ring_nf

theorem OnStrip.cauchy (h : OnStrip F (π / 2) M c) (hc : -1 < c) (hc0 : c ≤ 0) {y : ℝ} (hy : |y| < π / 2) :
    ∫ x : ℝ, (F (x + (π / 2 : ℝ) * I) + F (x + (-(π / 2) : ℝ) * I)) / Complex.cosh (x + y * I) =
      2 * π * F (-y * I) := by
  set w : ℂ := -y * I with hw
  --> ⊢ ∫ (x : ℝ), (F (↑x + ↑(π / 2) * I) + F (↑x + ↑(-(π / 2)) * I)) / Complex.cosh (↑x + ↑y * I) = 2 * ↑π * F w
  have hwi : |w.im| ≤ π / 2 := by simpa [hw] using hy.le
  set S : ℂ → ℂ := fun z => Complex.sinh (z - w) with hS
  set G : ℂ → ℂ := fun z => dslope F w z / dslope S w z with hG
  have hGe {z} (hz : z ≠ w) : G z = (F z - F w) / S z := by
    have := sub_ne_zero.2 hz
    --> this : z - w ≠ 0
    simp only [hG, dslope_of_ne _ hz, slope_def_field, hS, sub_self, Complex.sinh_zero, sub_zero]; /-> ⊢ (F z - F w) / (z - w) / (Complex.sinh (z - w) / (z - w)) = (F z - F w) / Complex.sinh (z - w) -/ field_simp
  have hds {f : ℂ → ℂ} (hf : ∀ z : ℂ, |z.im| ≤ π / 2 → DifferentiableAt ℂ f z) (z : ℂ) (hz : |z.im| ≤ π / 2) :
      DifferentiableAt ℂ (dslope f w) z := by
    rcases eq_or_ne z w with e | e
    --> e : z = w
    · have hn : {z : ℂ | |z.im| < π / 2} ∈ 𝓝 w := (isOpen_lt (by fun_prop) (by fun_prop)).mem_nhds (by simpa [hw] using hy)
      exact e ▸ ((Complex.differentiableOn_dslope hn).2 fun z hz => (hf z (le_of_lt hz)).differentiableWithinAt).differentiableAt hn
    --> e : z ≠ w
    · exact (differentiableAt_dslope_of_ne e).2 (hf z hz)
  obtain ⟨y1, y2⟩ := abs_lt.1 hy
  --> y1 : -(π / 2) < y;  y2 : y < π / 2
  obtain ⟨B, hB⟩ : ∃ B, OnStrip G (π / 2) B (c + 1) := by
    refine OnStrip.of_far (M := 8 * M) (fun z hz => (hds (fun z hz => (h z hz).1) z hz).div
      (hds (fun _ _ => by fun_prop) z hz) ?_) fun z hz h1 => ?_
    --> z : ℂ;  hz : |z.im| ≤ π / 2  ⊢ dslope S w z ≠ 0
    · rcases eq_or_ne z w with e | e
      --> e : z = w
      · rw [e, dslope_same, hS, ((hasDerivAt_id' w).sub_const w).csinh.deriv]; /-> ⊢ Complex.cosh (w - w) * 1 ≠ 0 -/ simp
      --> e : z ≠ w
      · rw [dslope_of_ne _ e, slope_def_field]
        --> ⊢ (S z - S w) / (z - w) ≠ 0
        refine div_ne_zero (fun h0 => e ?_) (sub_ne_zero.2 e)
        --> h0 : S z - S w = 0  ⊢ z = w
        have := norm_sinh_sq (z - w)
        --> this : ‖Complex.sinh (z - w)‖ ^ 2 = sinh (z - w).re ^ 2 + sin (z - w).im ^ 2
        rw [show Complex.sinh (z - w) = 0 by simpa [hS] using h0, norm_zero] at this
        --> this : 0 ^ 2 = sinh (z - w).re ^ 2 + sin (z - w).im ^ 2
        obtain ⟨z1, z2⟩ := abs_le.1 hz
        --> z1 : -(π / 2) ≤ z.im;  z2 : z.im ≤ π / 2
        refine sub_eq_zero.1 (Complex.ext (sinh_eq_zero.1 (by nlinarith)) ((sin_eq_zero_iff_of_lt_of_lt ?_ ?_).1 (by nlinarith))) <;>
          simp [hw] <;> linarith
    --> z : ℂ;  hz : |z.im| ≤ π / 2;  h1 : 1 ≤ |z.re|  ⊢ ‖G z‖ ≤ 8 * M * rexp (-(c + 1) * |z.re|)
    · have hM : ‖F w‖ ≤ M := by simpa [hw] using (h w hwi).2
      have hM0 := (norm_nonneg _).trans hM
      --> hM0 : 0 ≤ M
      have h2 : ‖F w‖ ≤ M * exp (-c * |z.re|) :=
        hM.trans (le_mul_of_one_le_right hM0 (one_le_exp (mul_nonneg (by linarith) (abs_nonneg _))))
      have hre : (z - w).re = z.re := by simp [hw]
      rw [hGe (by rintro rfl; norm_num [hw] at h1), norm_div]
      --> ⊢ ‖F z - F w‖ / ‖S z‖ ≤ 8 * M * rexp (-(c + 1) * |z.re|)
      refine (div_le_div₀ (by positivity) (norm_sub_le_of_le (h z hz).2 h2) (by positivity)
        (far_bound h1 (norm_nonneg _) (hre ▸ norm_sinh_sq (z - w)))).trans_eq ?_
      --> ⊢ (M * rexp (-c * |z.re|) + M * rexp (-c * |z.re|)) / (rexp |z.re| / 4) = 8 * M * rexp (-(c + 1) * |z.re|)
      rw [show -(c + 1) * |z.re| = -c * |z.re| - |z.re| by ring, exp_sub]; field_simp; /-> ⊢ M * (1 + 1) * 4 = M * 8 -/ ring
  have p1 : |π / 2| ≤ π / 2 := (abs_of_pos pi_div_two_pos).le
  have p2 : |-(π / 2)| ≤ π / 2 := by rwa [abs_neg]
  have hc1 : 0 < c + 1 := by linarith
  have e (x : ℝ) : (F (x + (π / 2 : ℝ) * I) + F (x + (-(π / 2) : ℝ) * I)) / Complex.cosh (x + y * I) =
      I * (G (x + (π / 2 : ℝ) * I) - G (x + (-(π / 2) : ℝ) * I)) + 2 * F w * (1 / Complex.cosh (x + y * I)) := by
    have s1 : S (x + (π / 2 : ℝ) * I) = I * Complex.cosh (x + y * I) := by
      simp only [hS, sinh_parts, cosh_parts]; /-> ⊢ { re := sinh (↑x + ↑(π / 2) * I - w).re * cos (↑x + ↑(π / 2) * I - w).im, im := cosh (↑x + ↑(π / 2) * I - w).re * sin (↑x + ↑(π / 2) * I - w).im } = I * { re := cosh (↑x + ↑y * I).re * cos (↑x + ↑y * I).im, im := sinh (↑x + ↑y * I).re * sin (↑x + ↑y * I).im } -/ apply Complex.ext <;> simp [hw, cos_add, sin_add]
    have s2 : S (x + (-(π / 2) : ℝ) * I) = -(I * Complex.cosh (x + y * I)) := by
      simp only [hS, sinh_parts, cosh_parts]; /-> ⊢ { re := sinh (↑x + ↑(-(π / 2)) * I - w).re * cos (↑x + ↑(-(π / 2)) * I - w).im, im := cosh (↑x + ↑(-(π / 2)) * I - w).re * sin (↑x + ↑(-(π / 2)) * I - w).im } = -(I * { re := cosh (↑x + ↑y * I).re * cos (↑x + ↑y * I).im, im := sinh (↑x + ↑y * I).re * sin (↑x + ↑y * I).im }) -/ apply Complex.ext <;> simp [hw, cos_add, sin_add]
    rw [hGe, hGe, s1, s2]
    --> ⊢ … = I * ((F (↑x + ↑(π / 2) * I) - F w) / (I * Complex.cosh (↑x + ↑y * I)) - (F (↑x + ↑(-(π / 2)) * I) - F w) / -(I * Complex.cosh (↑x + ↑y * I))) + …
    · field_simp; /-> ⊢ (F (↑x + ↑(π / 2) * I) + F (↑x + I * ↑(-(π / 2)))) / Complex.cosh (↑x + I * ↑y) = (F (↑x + ↑(π / 2) * I) - F w - -(F (↑x + I * ↑(-(π / 2))) - F w) + F w * 2) / Complex.cosh (↑x + I * ↑y) -/ ring
    --> ⊢ ↑x + ↑(-(π / 2)) * I ≠ w
    all_goals intro h; have := congrArg Complex.im h; simp [hw] at this; linarith
  simp only [e]
  --> ⊢ ∫ (x : ℝ), I * (G (↑x + ↑(π / 2) * I) - G (↑x + ↑(-(π / 2)) * I)) + 2 * F w * (1 / Complex.cosh (↑x + ↑y * I)) = 2 * ↑π * F w
  have i1 := hB.integrable hc1 p1
  --> i1 : Integrable (fun x => G (↑x + ↑(π / 2) * I)) volume
  have i2 := hB.integrable hc1 p2
  --> i2 : Integrable (fun x => G (↑x + ↑(-(π / 2)) * I)) volume
  rw [integral_add ((i1.sub' i2).const_mul _) ((Integrable.of_integral_ne_zero (by
    --> ⊢ ∫ (a : ℝ), 1 / Complex.cosh (↑a + ↑y * I) ≠ 0
    rw [integral_sech hy]; simp)).const_mul _), integral_const_mul, integral_const_mul, integral_sub i1 i2,
    hB.shift hc1 p1 p2, integral_sech hy]
  --> ⊢ I * ((∫ (x : ℝ), G (↑x + ↑(-(π / 2)) * I)) - ∫ (a : ℝ), G (↑a + ↑(-(π / 2)) * I)) + 2 * F w * ↑π = 2 * ↑π * F w
  ring

lemma ker_eq (t y : ℝ) : ker (cos y) t = (Complex.cosh (t + y * I))⁻¹.re / π := by
  rw [Complex.inv_re, ← Complex.sq_norm, norm_cosh_sq, cosh_parts, ker]; simp; /-> ⊢ cos y * cosh t / (π * (sinh t ^ 2 + cos y ^ 2)) = cosh t * cos y / (sinh t ^ 2 + cos y ^ 2) / π -/ field_simp

/-- Poisson's formula: the kernel only changes the height at which an analytic function is read. -/
theorem OnStrip.poisson (h : OnStrip F (π / 2) M 0) (hr : ∀ z, F (starRingEnd ℂ z) = starRingEnd ℂ (F z))
    (he : ∀ z, F (-z) = F z) {y : ℝ} (hy : |y| < π / 2) :
    Kop (cos y) (fun x => (F (x + (π / 2 : ℝ) * I)).re) = fun x : ℝ => (F (x + y * I)).re := by
  have p1 : |π / 2| ≤ π / 2 := (abs_of_pos pi_div_two_pos).le
  have key (u : ℝ) : Integrable (fun v : ℝ => ker (cos y) (v - u) * (F (v + (π / 2 : ℝ) * I)).re) ∧
      ∫ v : ℝ, ker (cos y) (v - u) * (F (v + (π / 2 : ℝ) * I)).re = (F (-y * I + u)).re := by
    have hu : OnStrip (fun z => F (z + u)) (π / 2) M 0 := fun z hz =>
      ⟨(h (z + u) (by simpa)).1.comp z (by fun_prop), by simpa using (h (z + u) (by simpa)).2⟩
    have hi := (hu.integrable_div (by norm_num) p1 hy).fun_add (hu.integrable_div (a := -(π / 2)) (by norm_num) (by rwa [abs_neg]) hy)
    --> hi : Integrable (fun i => F (↑i + ↑(π / 2) * I + ↑u) / Complex.cosh (↑i + ↑y * I) + F (↑i + ↑(-(π / 2)) * I + ↑u) / Complex.cosh (↑i + ↑y * I)) volume
    simp only [← add_div] at hi
    --> hi : Integrable (fun i => (F (↑i + ↑(π / 2) * I + ↑u) + F (↑i + ↑(-(π / 2)) * I + ↑u)) / Complex.cosh (↑i + ↑y * I)) volume
    have hc := congrArg (fun z => z.re / (2 * π)) (hu.cauchy (by norm_num) le_rfl hy)
    --> hc : (∫ (x : ℝ), (F (↑x + ↑(π / 2) * I + ↑u) + F (↑x + ↑(-(π / 2)) * I + ↑u)) / Complex.cosh (↑x + ↑y * I)).re / (2 * π) = (2 * ↑π * F (-↑y * I + ↑u)).re / (2 * π)
    have e (x : ℝ) : ((F (x + (π / 2 : ℝ) * I + u) + F (x + (-(π / 2) : ℝ) * I + u)) / Complex.cosh (x + y * I)).re / (2 * π) =
        ker (cos y) x * (F ((x + u : ℝ) + (π / 2 : ℝ) * I)).re := by
      rw [show (x + (-(π / 2) : ℝ) * I + u : ℂ) = starRingEnd ℂ (x + (π / 2 : ℝ) * I + u) by apply Complex.ext <;> simp [-Complex.ofReal_div],
        hr, Complex.add_conj, div_eq_mul_inv (_ : ℂ) (Complex.cosh _), Complex.re_ofReal_mul, ker_eq, add_right_comm, Complex.ofReal_add]
      --> ⊢ 2 * (F (↑x + ↑u + ↑(π / 2) * I)).re * (Complex.cosh (↑x + ↑y * I))⁻¹.re / (2 * π) = (Complex.cosh (↑x + ↑y * I))⁻¹.re / π * (F (↑x + ↑u + ↑(π / 2) * I)).re
      field_simp
    have hi' := hi.re.div_const (2 * π)
    --> hi' : Integrable (fun x => RCLike.re ((F (↑x + ↑(π / 2) * I + ↑u) + F (↑x + ↑(-(π / 2)) * I + ↑u)) / Complex.cosh (↑x + ↑y * I)) / (2 * π)) volume
    have hre := integral_re hi
    --> hre : ∫ (x : ℝ), RCLike.re ((F (↑x + ↑(π / 2) * I + ↑u) + F (↑x + ↑(-(π / 2)) * I + ↑u)) / Complex.cosh (↑x + ↑y * I)) = RCLike.re (∫ (x : ℝ), (F (↑x + ↑(π / 2) * I + ↑u) + F (↑x + ↑(-(π / 2)) * I + ↑u)) / Complex.cosh (↑x + ↑y * I))
    simp only [RCLike.re_to_complex, e] at hi' hre
    --> hre : ∫ (x : ℝ), ….re = ….re
    --> hi' : Integrable (fun x => ker (cos y) x * (F (↑(x + u) + ↑(π / 2) * I)).re) volume
    simp only [← hre, ← integral_div, e] at hc
    --> hc : ∫ (a : ℝ), ker (cos y) a * (F (↑(a + u) + ↑(π / 2) * I)).re = (2 * ↑π * F (-↑y * I + ↑u)).re / (2 * π)
    constructor
    --> ⊢ Integrable (fun v => ker (cos y) (v - u) * (F (↑v + ↑(π / 2) * I)).re) volume
    · simpa only [sub_add_cancel] using hi'.comp_sub_right u
    --> ⊢ ∫ (v : ℝ), ker (cos y) (v - u) * (F (↑v + ↑(π / 2) * I)).re = (F (-↑y * I + ↑u)).re
    · rw [← integral_add_right_eq_self _ u]; simp only [add_sub_cancel_right, hc]; /-> ⊢ (2 * ↑π * F (-↑y * I + ↑u)).re / (2 * π) = (F (-↑y * I + ↑u)).re -/ simp
  ext u
  --> u : ℝ  ⊢ Kop (cos y) (fun x => (F (↑x + ↑(π / 2) * I)).re) u = (F (↑u + ↑y * I)).re
  obtain ⟨i1, e1⟩ := key u
  --> i1 : Integrable (fun v => ker (cos y) (v - u) * (F (↑v + ↑(π / 2) * I)).re) volume
  --> e1 : ∫ (v : ℝ), ker (cos y) (v - u) * (F (↑v + ↑(π / 2) * I)).re = (F (-↑y * I + ↑u)).re
  obtain ⟨i2, e2⟩ := key (-u)
  --> i2 : Integrable (fun v => ker (cos y) (v - -u) * (F (↑v + ↑(π / 2) * I)).re) volume
  --> e2 : ∫ (v : ℝ), ker (cos y) (v - -u) * (F (↑v + ↑(π / 2) * I)).re = (F (-↑y * I + ↑(-u))).re
  simp only [sub_neg_eq_add] at i2 e2
  --> i2 : Integrable (fun v => ker (cos y) (v + u) * (F (↑v + ↑(π / 2) * I)).re) volume
  --> e2 : ∫ (v : ℝ), ker (cos y) (v + u) * (F (↑v + ↑(π / 2) * I)).re = (F (-↑y * I + ↑(-u))).re
  simp only [Kop, ker2, div_mul_eq_mul_div _ (2 : ℝ), add_mul]
  --> ⊢ ∫ (v : ℝ), (ker (cos y) (v - u) * (F (↑v + ↑(π / 2) * I)).re + ker (cos y) (v + u) * (F (↑v + ↑(π / 2) * I)).re) / 2 = (F (↑u + ↑y * I)).re
  rw [integral_div, integral_add i1 i2, e1, e2, show (-y * I + (-u : ℝ) : ℂ) = -(u + y * I) by push_cast; ring, he,
    show (-y * I + u : ℂ) = starRingEnd ℂ (u + y * I) by simp; ring, hr]
  --> ⊢ (((starRingEnd ℂ) (F (↑u + ↑y * I))).re + (F (↑u + ↑y * I)).re) / 2 = (F (↑u + ↑y * I)).re
  simp

/-- The kernel's Fourier transform, which is positive. -/
def symbol (y ξ : ℝ) : ℝ := exp (-(ξ * y)) / (2 * π * cosh (π / 2 * ξ))

theorem ker_fourier {y : ℝ} (hy : |y| < π / 2) (t : ℝ) : ∫ ξ, symbol y ξ * cos (ξ * t) = ker (cos y) t := by
  set w : ℂ := t + y * I with hw
  have p1 : |π / 2| ≤ π / 2 := (abs_of_pos pi_div_two_pos).le
  have p0 : |(0 : ℝ)| < π / 2 := by simpa using pi_pos
  have h : OnStrip (fun z => Complex.exp ((2 / π : ℝ) * (z * w * I))) (π / 2) (exp (2 / π * (π / 2 * |t|))) (-(2 / π * |y|)) := by
    refine fun z hz => ⟨by fun_prop, ?_⟩
    --> z : ℂ;  hz : |z.im| ≤ π / 2
    --> ⊢ ‖… z‖ ≤ rexp (2 / π * (π / 2 * |t|)) * rexp (- -(2 / π * |y|) * |z.re|)
    rw [Complex.norm_exp, ← exp_add, Complex.re_ofReal_mul, neg_neg, mul_assoc _ |y|, ← mul_add]
    --> ⊢ rexp (2 / π * (z * w * I).re) ≤ rexp (2 / π * (π / 2 * |t| + |y| * |z.re|))
    gcongr
    --> ⊢ (z * w * I).re ≤ π / 2 * |t| + |y| * |z.re|
    have a := neg_abs_le (z.re * y)
    --> a : -|z.re * y| ≤ z.re * y
    have b := neg_abs_le (z.im * t)
    --> b : -|z.im * t| ≤ z.im * t
    rw [abs_mul] at a b
    --> a : -(|z.re| * |y|) ≤ z.re * y;  b : -(|z.im| * |t|) ≤ z.im * t
    simp [hw]; /-> ⊢ -(z.im * t) ≤ π / 2 * |t| + |y| * |z.re| + z.re * y -/ nlinarith [abs_nonneg t]
  have hc : -1 < -(2 / π * |y|) := by
    rw [neg_lt_neg_iff, div_mul_eq_mul_div, div_lt_one pi_pos]; /-> ⊢ 2 * |y| < π -/ linarith
  have h1 := h.cauchy hc (by simp; positivity) p0
  --> h1 : ∫ (x : ℝ), (Complex.exp (↑(2 / π) * ((↑x + ↑(π / 2) * I) * w * I)) + Complex.exp (↑(2 / π) * ((↑x + ↑(-(π / 2)) * I) * w * I))) / Complex.cosh (↑x + ↑0 * I) = 2 * ↑π * Complex.exp (↑(2 / π) * (-↑0 * I * w * I))
  have hi := h.integrable_div hc p0.le p0
  --> hi : Integrable (fun x => Complex.exp (↑(2 / π) * ((↑x + ↑0 * I) * w * I)) / Complex.cosh (↑x + ↑0 * I)) volume
  have e (x : ℝ) : Complex.exp ((2 / π : ℝ) * ((x + (π / 2 : ℝ) * I) * w * I)) +
      Complex.exp ((2 / π : ℝ) * ((x + (-(π / 2) : ℝ) * I) * w * I)) =
      2 * Complex.cosh w * Complex.exp ((2 / π : ℝ) * (x * w * I)) := by
    rw [Complex.two_cosh, add_mul (Complex.exp _), ← Complex.exp_add, ← Complex.exp_add, add_comm]
    --> ⊢ … + Complex.exp (↑(2 / π) * ((↑x + ↑(π / 2) * I) * w * I)) = Complex.exp (w + ↑(2 / π) * (↑x * w * I)) + Complex.exp (-w + ↑(2 / π) * (↑x * w * I))
    congr 2 <;> push_cast <;> field_simp <;> ring_nf <;> simp [sub_eq_add_neg]
  simp only [Complex.ofReal_zero, zero_mul, add_zero, e, neg_zero, mul_zero, Complex.exp_zero, mul_one,
    mul_div_assoc, integral_const_mul] at h1 hi
  --> h1 : 2 * Complex.cosh w * ∫ (a : ℝ), Complex.exp (↑(2 / π) * (↑a * w * I)) / Complex.cosh ↑a = 2 * ↑π
  --> hi : Integrable (fun x => Complex.exp (↑(2 / π) * (↑x * w * I)) / Complex.cosh ↑x) volume
  have hne : Complex.cosh w ≠ 0 := fun h0 => by simp [h0] at h1
  have h2 : ∫ x : ℝ, Complex.exp ((2 / π : ℝ) * (x * w * I)) / Complex.cosh x = π * (Complex.cosh w)⁻¹ := by
    rw [eq_mul_inv_iff_mul_eq₀ hne]; /-> ⊢ (∫ (x : ℝ), Complex.exp (↑(2 / π) * (↑x * w * I)) / Complex.cosh ↑x) * Complex.cosh w = ↑π -/ linear_combination h1 / 2
  have h3 := integral_re hi
  --> h3 : ∫ (x : ℝ), RCLike.re (Complex.exp (↑(2 / π) * (↑x * w * I)) / Complex.cosh ↑x) = RCLike.re (∫ (x : ℝ), Complex.exp (↑(2 / π) * (↑x * w * I)) / Complex.cosh ↑x)
  rw [h2, integral_subst (fun s => hasDerivAt_const_mul (x := s) (π / 2)) (mulLeft_bijective₀ _ pi_div_two_pos.ne')] at h3
  --> h3 : ∫ (x : ℝ), |π / 2| • RCLike.re (Complex.exp (↑(2 / π) * (↑(π / 2 * x) * w * I)) / Complex.cosh ↑(π / 2 * x)) = RCLike.re (↑π * (Complex.cosh w)⁻¹)
  simp only [RCLike.re_to_complex, ← Complex.ofReal_cosh, Complex.div_ofReal_re, Complex.re_ofReal_mul, Complex.exp_re,
    Complex.im_ofReal_mul] at h3
  --> h3 : ∫ (x : ℝ), |π / 2| • (rexp (2 / π * (↑(π / 2 * x) * w * I).re) * cos (2 / π * (↑(π / 2 * x) * w * I).im) / cosh (π / 2 * x)) = π * (Complex.cosh w)⁻¹.re
  rw [ker_eq, show (Complex.cosh w)⁻¹.re / π = π * (Complex.cosh w)⁻¹.re / π ^ 2 by field_simp, ← h3, ← integral_div]
  --> ⊢ ∫ (ξ : ℝ), symbol y ξ * cos (ξ * t) = ∫ (a : ℝ), |π / 2| • (rexp (2 / π * (↑(π / 2 * a) * w * I).re) * cos (2 / π * (↑(π / 2 * a) * w * I).im) / cosh (π / 2 * a)) / π ^ 2
  congr 1; ext ξ
  --> ξ : ℝ
  --> ⊢ symbol y ξ * cos (ξ * t) = |π / 2| • (rexp (2 / π * (↑(π / 2 * ξ) * w * I).re) * cos (2 / π * (↑(π / 2 * ξ) * w * I).im) / cosh (π / 2 * ξ)) / π ^ 2
  simp [symbol, hw, abs_of_pos pi_div_two_pos]; /-> ⊢ rexp (-(ξ * y)) / (2 * π * cosh (π / 2 * ξ)) * cos (ξ * t) = π / 2 * (rexp (-(2 / π * (π / 2 * ξ * y))) * cos (2 / π * (π / 2 * ξ * t)) / cosh (π / 2 * ξ)) / π ^ 2 -/ field_simp

end Trion
end

/-! ## The trapezoid rule, after a polynomial change of variables -/
noncomputable section
namespace Trion
open MeasureTheory Real Set Filter Topology FourierTransform
open Complex (I)

variable {F : ℂ → ℂ} {d M c : ℝ}

lemma OnStrip.fourier_le (h : OnStrip F d M c) (hc : 0 < c) (hd : 0 ≤ d) (w : ℝ) :
    ‖𝓕 (fun x : ℝ => F x) w‖ ≤ M * (2 / c) * exp (-(2 * π * d) * |w|) := by
  have e (z : ℂ) : ‖Complex.exp ((-2 * π * w : ℝ) * (z * I))‖ = exp (2 * π * (w * z.im)) := by
    rw [Complex.norm_exp, Complex.re_ofReal_mul]; simp; /-> ⊢ 2 * π * w * z.im = 2 * π * (w * z.im) -/ ring
  have hG : OnStrip (fun z => Complex.exp ((-2 * π * w : ℝ) * (z * I)) * F z) d (exp (2 * π * (|w| * d)) * M) c := by
    refine fun z hz => ⟨.mul (by fun_prop) (h z hz).1, ?_⟩
    --> z : ℂ;  hz : |z.im| ≤ d
    --> ⊢ ‖(fun z => Complex.exp (↑(-2 * π * w) * (z * I)) * F z) z‖ ≤ rexp (2 * π * (|w| * d)) * M * rexp (-c * |z.re|)
    rw [mul_assoc (exp _)]
    --> ⊢ … ≤ rexp (2 * π * (|w| * d)) * (M * rexp (-c * |z.re|))
    refine norm_mul_le_of_le ?_ (h z hz).2
    --> ⊢ ‖Complex.exp (↑(-2 * π * w) * (z * I))‖ ≤ rexp (2 * π * (|w| * d))
    rw [e]; gcongr 2; /-> ⊢ w * z.im ≤ |w| * d -/ exact (le_abs_self _).trans (by rw [abs_mul]; /-> ⊢ |w| * |z.im| ≤ |w| * d -/ gcongr)
  obtain ⟨y, hy, hw⟩ : ∃ y : ℝ, |y| ≤ d ∧ w * y = -d * |w| := by
    rcases le_total 0 w with h | h
    --> h : 0 ≤ w
    · exact ⟨-d, by simp [abs_of_nonneg hd], by rw [abs_of_nonneg h]; /-> ⊢ w * -d = -d * w -/ ring⟩
    --> h : w ≤ 0
    · exact ⟨d, by simp [abs_of_nonneg hd], by rw [abs_of_nonpos h]; /-> ⊢ w * d = -d * -w -/ ring⟩
  have : 𝓕 (fun x : ℝ => F x) w = _ := Eq.trans (by
    --> ⊢ 𝓕 (fun x => F ↑x) w = ∫ (x : ℝ), Complex.exp (↑(-2 * π * w) * ((↑x + ↑0 * I) * I)) * F (↑x + ↑0 * I)
    rw [fourier_real_eq_integral_exp_smul]; congr 1; ext x; simp; left; ring_nf) (hG.shift hc (a := 0) (by simpa) hy)
  --> this : 𝓕 (fun x => F ↑x) w = ∫ (x : ℝ), Complex.exp (↑(-2 * π * w) * ((↑x + ↑y * I) * I)) * F (↑x + ↑y * I)
  rw [this]
  --> ⊢ ‖∫ (x : ℝ), Complex.exp (↑(-2 * π * w) * ((↑x + ↑y * I) * I)) * F (↑x + ↑y * I)‖ ≤ …
  refine (norm_integral_le_of_norm_le (((integrable_exp_neg_abs hc).const_mul M).const_mul (exp (-(2 * π * d) * |w|)))
    (.of_forall fun x => norm_mul_le_of_le (le_of_eq ?_) (h.le hy x))).trans_eq ?_
  --> x : ℝ  ⊢ ‖Complex.exp (↑(-2 * π * w) * ((↑x + ↑y * I) * I))‖ = rexp (-(2 * π * d) * |w|)
  · rw [e]; simp [hw]; /-> ⊢ 2 * π * (d * |w|) = 2 * π * d * |w| -/ ring
  --> ⊢ ∫ (x : ℝ), rexp (-(2 * π * d) * |w|) * (M * rexp (-c * |x|)) = M * (2 / c) * rexp (-(2 * π * d) * |w|)
  · rw [integral_const_mul, integral_const_mul, integral_exp_neg_abs hc]; /-> ⊢ rexp (-(2 * π * d) * |w|) * (M * (2 / c)) = M * (2 / c) * rexp (-(2 * π * d) * |w|) -/ ring

lemma geometric_tail {f : ℕ → ℂ} {A c : ℝ} (hc : 0 < c) (h : ∀ n : ℕ, ‖f n‖ ≤ A * exp (-c * n)) :
    Summable f ∧ ‖∑' n, f n‖ ≤ A * (1 + 1 / c) := by
  have h1 : exp (-c) < 1 := exp_lt_one_iff.2 (by linarith)
  have hs := (hasSum_geometric_of_lt_one (exp_pos _).le h1).mul_left A
  --> hs : HasSum (fun i => A * rexp (-c) ^ i) (A * (1 - rexp (-c))⁻¹)
  simp only [← exp_nat_mul, mul_comm _ (-c)] at hs
  --> hs : HasSum (fun i => A * rexp (-c * ↑i)) (A * (1 - rexp (-c))⁻¹)
  have hA : 0 ≤ A := by simpa using (norm_nonneg _).trans (h 0)
  refine ⟨hs.summable.of_norm_bounded h, (tsum_of_norm_bounded hs h).trans ?_⟩
  --> ⊢ A * (1 - rexp (-c))⁻¹ ≤ A * (1 + 1 / c)
  have : exp (-c) ≤ (c + 1)⁻¹ := by rw [exp_neg]; gcongr; /-> ⊢ c + 1 ≤ rexp c -/ exact add_one_le_exp c
  gcongr
  --> ⊢ (1 - rexp (-c))⁻¹ ≤ 1 + 1 / c
  refine inv_le_of_inv_le₀ (by positivity) (le_trans (le_of_eq ?_) (sub_le_sub_left this 1))
  --> ⊢ (1 + 1 / c)⁻¹ = 1 - (c + 1)⁻¹
  field_simp; /-> ⊢ c = c + 1 - 1 -/ ring

theorem OnStrip.trapezoid (h : OnStrip F d M c) (hc : 0 < c) (hc1 : c ≤ 1) (hd : 1 ≤ d) (he : ∀ z, F (-z) = F z)
    {T : ℝ} (n : ℕ) (ht : ∀ j : ℕ, ‖F (j + n : ℕ)‖ ≤ T * exp (-c * j)) :
    ‖(∫ x : ℝ, F x) - (2 * ∑ j ∈ Finset.range n, F j - F 0)‖ ≤ (8 * M * exp (-(2 * π * d)) + 4 * T) / c := by
  have h0 : |(0 : ℝ)| ≤ d := by simp; /-> ⊢ 0 ≤ d -/ linarith
  have hb (x : ℝ) : ‖F x‖ ≤ M * exp (-c * |x|) := by simpa using h.le h0 x
  have hM : 0 ≤ M := by simpa using (norm_nonneg _).trans (hb 0)
  have hT : 0 ≤ T := by simpa using (norm_nonneg _).trans (ht 0)
  have hD : 1 ≤ 2 * π * d := by nlinarith [two_le_pi]
  set f := 𝓕 (fun x : ℝ => F x) with hf
  have side (s : ℕ → ℝ) (hs : ∀ j, |s j| = j + 1) := geometric_tail (f := fun j => f (s j))
    (A := M * (2 / c) * exp (-(2 * π * d))) (c := 2 * π * d) (by linarith) fun j =>
      (h.fourier_le hc (by linarith) _).trans_eq (by rw [hs, mul_assoc _ (exp _), ← exp_add]; /-> s : ℕ → ℝ;  hs : ∀ (j : ℕ), |s j| = ↑j + 1;  j : ℕ  ⊢ M * (2 / c) * rexp (-(2 * π * d) * (↑j + 1)) = M * (2 / c) * rexp (-(2 * π * d) + -(2 * π * d) * ↑j) -/ ring_nf)
  --> side : ∀ (s : ℕ → ℝ), (∀ (j : ℕ), |s j| = ↑j + 1) → (Summable fun j => f (s j)) ∧ ‖∑' (n : ℕ), f (s n)‖ ≤ M * (2 / c) * rexp (-(2 * π * d)) * (1 + 1 / (2 * π * d))
  obtain ⟨s1, b1⟩ := side (fun j => ((j + 1 : ℤ) : ℝ)) fun j => by push_cast; /-> j : ℕ  ⊢ |↑j + 1| = ↑j + 1 -/ exact abs_of_pos (by positivity)
  --> s1 : Summable fun j => f ↑(↑j + 1)
  --> b1 : ‖∑' (n : ℕ), f ↑(↑n + 1)‖ ≤ M * (2 / c) * rexp (-(2 * π * d)) * (1 + 1 / (2 * π * d))
  obtain ⟨s2, b2⟩ := side (fun j => ((-(j + 1) : ℤ) : ℝ)) fun j => by push_cast; rw [abs_neg]; exact abs_of_pos (by positivity)
  --> s2 : Summable fun j => f ↑(-(↑j + 1))
  --> b2 : ‖∑' (n : ℕ), f ↑(-(↑n + 1))‖ ≤ M * (2 / c) * rexp (-(2 * π * d)) * (1 + 1 / (2 * π * d))
  have hS := HasSum.of_add_one_of_neg_add_one (f := fun j : ℤ => f j) s1.hasSum s2.hasSum
  --> hS : HasSum (fun j => f ↑j) (∑' (b : ℕ), f ↑(↑b + 1) + f ↑0 + ∑' (b : ℕ), f ↑(-(↑b + 1)))
  have hO : (fun x : ℝ => F x) =O[cocompact ℝ] fun x : ℝ => |x| ^ (-2 : ℝ) :=
    (Asymptotics.IsBigO.of_bound (g := fun x : ℝ => exp (-c * |x|)) M (.of_forall fun x => by simpa using hb x)).trans
      ((isLittleO_exp_neg_mul_rpow_atTop hc (-2)).isBigO.comp_tendsto (tendsto_norm_cocompact_atTop (E := ℝ)))
  have hP := Real.tsum_eq_tsum_fourier_of_rpow_decay_of_summable (by simpa using h.continuous h0) one_lt_two hO hS.summable 0
  --> hP : ∑' (n : ℤ), F ↑(0 + ↑n) = ∑' (n : ℤ), 𝓕 (fun x => F ↑x) ↑n * (_root_.fourier n) ↑0
  obtain ⟨s3, b3⟩ := geometric_tail hc ht
  --> s3 : Summable fun n_1 => F ↑(n_1 + n);  b3 : ‖∑' (n_1 : ℕ), F ↑(n_1 + n)‖ ≤ T * (1 + 1 / c)
  have s4 := (hasSum_nat_add_iff (f := fun j : ℕ => F j) n).1 s3.hasSum
  --> s4 : HasSum (fun j => F ↑j) (∑' (b : ℕ), F ↑(b + n) + ∑ i ∈ Finset.range n, F ↑i)
  have hS' := HasSum.of_nat_of_neg (f := fun j : ℤ => F j) (by simpa only [Int.cast_natCast] using s4)
    (by simpa only [Int.cast_neg, Int.cast_natCast, he] using s4)
  --> hS' : HasSum (fun j => F ↑j) (∑' (b : ℕ), F ↑(b + n) + ∑ j ∈ Finset.range n, F ↑j + (∑' (b : ℕ), F ↑(b + n) + ∑ j ∈ Finset.range n, F ↑j) - F ↑0)
  simp only [zero_add, AddCircle.coe_zero, fourier_eval_zero, mul_one, Complex.ofReal_intCast, hS'.tsum_eq, ← hf, hS.tsum_eq,
    Int.cast_zero] at hP
  --> hP : ∑' (b : ℕ), F ↑(b + n) + ∑ j ∈ Finset.range n, F ↑j + (∑' (b : ℕ), F ↑(b + n) + ∑ j ∈ Finset.range n, F ↑j) - F 0 = ∑' (b : ℕ), f ↑(↑b + 1) + f 0 + ∑' (b : ℕ), f ↑(-(↑b + 1))
  have hf0 : f 0 = ∫ x : ℝ, F x := by simp [hf, fourier_real_eq_integral_exp_smul]
  refine le_trans (le_of_eq ?_) ((norm_sub_le_of_le (norm_add_le_of_le b3 b3) (norm_add_le_of_le b1 b2)).trans ?_)
  --> ⊢ … = ‖∑' (n_1 : ℕ), F ↑(n_1 + n) + ∑' (n_1 : ℕ), F ↑(n_1 + n) - (∑' (n : ℕ), f ↑(↑n + 1) + ∑' (n : ℕ), f ↑(-(↑n + 1)))‖
  · congr 1; /-> ⊢ (∫ (x : ℝ), F ↑x) - (2 * ∑ j ∈ Finset.range n, F ↑j - F 0) = ∑' (n_1 : ℕ), F ↑(n_1 + n) + ∑' (n_1 : ℕ), F ↑(n_1 + n) - (∑' (n : ℕ), f ↑(↑n + 1) + ∑' (n : ℕ), f ↑(-(↑n + 1))) -/ linear_combination -hP - hf0
  --> ⊢ T * (1 + 1 / c) + T * (1 + 1 / c) + (M * (2 / c) * rexp (-(2 * π * d)) * (1 + 1 / (2 * π * d)) + M * (2 / c) * rexp (-(2 * π * d)) * (1 + 1 / (2 * π * d))) ≤ …
  · have a1 : 1 ≤ 1 / c := by rwa [le_div_iff₀ hc, one_mul]
    have a2 : 1 / (2 * π * d) ≤ 1 := by rwa [div_le_one (by linarith)]
    calc _ ≤ T * (1 / c + 1 / c) + T * (1 / c + 1 / c) + (M * (2 / c) * exp (-(2 * π * d)) * (1 + 1) +
          M * (2 / c) * exp (-(2 * π * d)) * (1 + 1)) := by gcongr
      _ = _ := by ring

/-- An Euler polynomial, close to `7936 * sinh (π t / 2)`. Its values at the nodes have few digits. -/
def euler {K : Type} [Field K] (t : K) : K := t ^ 9 + 36 * t ^ 7 + 630 * t ^ 5 + 5124 * t ^ 3 + 12465 * t
def euler' {K : Type} [Field K] (t : K) : K := 9 * t ^ 8 + 252 * t ^ 6 + 3150 * t ^ 4 + 15372 * t ^ 2 + 12465

lemma euler_neg {K : Type} [Field K] (t : K) : euler (-t) = -euler t := by unfold euler; /-> ⊢ (-t) ^ 9 + 36 * (-t) ^ 7 + 630 * (-t) ^ 5 + 5124 * (-t) ^ 3 + 12465 * -t = -(t ^ 9 + 36 * t ^ 7 + 630 * t ^ 5 + 5124 * t ^ 3 + 12465 * t) -/ ring
lemma euler'_neg {K : Type} [Field K] (t : K) : euler' (-t) = euler' t := by unfold euler'; /-> ⊢ 9 * (-t) ^ 8 + 252 * (-t) ^ 6 + 3150 * (-t) ^ 4 + 15372 * (-t) ^ 2 + 12465 = 9 * t ^ 8 + 252 * t ^ 6 + 3150 * t ^ 4 + 15372 * t ^ 2 + 12465 -/ ring
lemma euler_cast (t : ℝ) : euler (t : ℂ) = (euler t : ℝ) := by simp [euler]
lemma euler'_cast (t : ℝ) : euler' (t : ℂ) = (euler' t : ℝ) := by simp [euler']
lemma euler'_pos (t : ℝ) : 0 < euler' t := by unfold euler'; /-> ⊢ 0 < 9 * t ^ 8 + 252 * t ^ 6 + 3150 * t ^ 4 + 15372 * t ^ 2 + 12465 -/ positivity
lemma euler_ge {t : ℝ} (h : 0 ≤ t) : 12465 * t ≤ euler t := le_add_of_nonneg_left (by positivity)

lemma euler_deriv (t : ℝ) : HasDerivAt euler (euler' t) t :=
  (((((hasDerivAt_pow 9 t).add ((hasDerivAt_pow 7 t).const_mul 36)).add ((hasDerivAt_pow 5 t).const_mul 630)).add
    ((hasDerivAt_pow 3 t).const_mul 5124)).add ((hasDerivAt_id t).const_mul 12465)).congr_deriv (by simp [euler']; /-> ⊢ 9 * t ^ 8 + 36 * (7 * t ^ 6) + 630 * (5 * t ^ 4) + 5124 * (3 * t ^ 2) = 9 * t ^ 8 + 252 * t ^ 6 + 3150 * t ^ 4 + 15372 * t ^ 2 -/ ring)

lemma euler_mono : StrictMono (euler : ℝ → ℝ) := strictMono_of_hasDerivAt_pos euler_deriv euler'_pos

lemma euler_bijective : (euler : ℝ → ℝ).Bijective := by
  refine ⟨euler_mono.injective, fun y => ?_⟩
  --> y : ℝ  ⊢ ∃ a, euler a = y
  have := euler_ge (abs_nonneg y)
  --> this : 12465 * |y| ≤ euler |y|
  exact intermediate_value_univ (-|y|) |y| (f := euler) (by unfold euler; /-> ⊢ Continuous fun t => t ^ 9 + 36 * t ^ 7 + 630 * t ^ 5 + 5124 * t ^ 3 + 12465 * t -/ fun_prop)
    ⟨by rw [euler_neg]; linarith [neg_abs_le y, abs_nonneg y], by linarith [le_abs_self y, abs_nonneg y]⟩

lemma euler_strip {δ : ℝ} (hδ : 0 < δ) (hδ1 : δ ≤ 1 / 2) (t : ℂ) (ht : |t.im| ≤ 1 - δ) :
    δ * euler |t.re| ≤ |(euler t).re| ∧ |(euler t).im| ≤ 7936 + 2 * euler |t.re| ∧
      ‖euler' t‖ ≤ 20 * (7936 + euler |t.re|) := by
  wlog hx : 0 ≤ t.re generalizing t
  --> this : ∀ (t : ℂ), |t.im| ≤ 1 - δ → 0 ≤ t.re → δ * euler |t.re| ≤ |(euler t).re| ∧ |(euler t).im| ≤ 7936 + 2 * euler |t.re| ∧ ‖euler' t‖ ≤ 20 * (7936 + euler |t.re|)
  --> hx : ¬0 ≤ t.re
  · simpa [euler_neg, euler'_neg] using this (-t) (by simpa) (by simp; /-> ⊢ t.re ≤ 0 -/ linarith)
  --> hx : 0 ≤ t.re
  have hn : ‖t‖ ≤ t.re + 1 := (Complex.norm_le_abs_re_add_abs_im t).trans (by rw [abs_of_nonneg hx]; /-> ⊢ t.re + |t.im| ≤ t.re + 1 -/ linarith)
  rw [abs_of_nonneg hx]
  --> ⊢ δ * euler t.re ≤ |(euler t).re| ∧ |(euler t).im| ≤ 7936 + 2 * euler t.re ∧ ‖euler' t‖ ≤ 20 * (7936 + euler t.re)
  obtain ⟨x, y⟩ := t
  --> x y : ℝ;  ht : |{ re := x, im := y }.im| ≤ 1 - δ;  hx : 0 ≤ { re := x, im := y }.re
  --> hn : ‖{ re := x, im := y }‖ ≤ { re := x, im := y }.re + 1
  --> ⊢ δ * euler { re := x, im := y }.re ≤ |(euler { re := x, im := y }).re| ∧ |(euler { re := x, im := y }).im| ≤ 7936 + 2 * euler { re := x, im := y }.re ∧ ‖euler' { re := x, im := y }‖ ≤ 20 * (7936 + euler { re := x, im := y }.re)
  simp only at ht hx hn ⊢
  --> ht : |y| ≤ 1 - δ;  hx : 0 ≤ x;  hn : ‖{ re := x, im := y }‖ ≤ x + 1
  --> ⊢ δ * euler x ≤ |(euler { re := x, im := y }).re| ∧ |(euler { re := x, im := y }).im| ≤ 7936 + 2 * euler x ∧ ‖euler' { re := x, im := y }‖ ≤ 20 * (7936 + euler x)
  obtain ⟨v, hv⟩ : ∃ v, v = y ^ 2 := ⟨_, rfl⟩
  have v0 : 0 ≤ v := hv ▸ sq_nonneg y
  have v1 : 3 / 2 * δ ≤ 1 - v := by rw [hv, ← sq_abs]; /-> ⊢ 3 / 2 * δ ≤ 1 - |y| ^ 2 -/ nlinarith [abs_nonneg y]
  have v2 : v ^ 2 ≤ v := by nlinarith
  have v3 : v ^ 3 ≤ v ^ 2 := by nlinarith
  have v4 := pow_nonneg v0 3
  --> v4 : 0 ≤ v ^ 3
  have p (k : ℕ) (a : ℝ) : 0 ≤ x ^ k * (x - a) ^ 2 := by positivity
  have q (k : ℕ) : 0 ≤ x ^ k := by positivity
  refine ⟨le_trans ?_ (le_abs_self _), ?_, ?_⟩
  --> ⊢ δ * euler x ≤ (euler { re := x, im := y }).re
  · have : (euler (⟨x, y⟩ : ℂ)).re = x ^ 9 + (1 - v) * (36 * x ^ 7 + (630 - 126 * v) * x ^ 5 +
        (5124 - 1176 * v + 84 * v ^ 2) * x ^ 3 + (12465 - 2907 * v + 243 * v ^ 2 - 9 * v ^ 3) * x) := by
      simp [euler, pow_succ, hv]; ring
    rw [this]
    --> ⊢ δ * euler x ≤ x ^ 9 + (1 - v) * (36 * x ^ 7 + (630 - 126 * v) * x ^ 5 + (5124 - 1176 * v + 84 * v ^ 2) * x ^ 3 + (12465 - 2907 * v + 243 * v ^ 2 - 9 * v ^ 3) * x)
    calc _ = δ * x ^ 9 + 3 / 2 * δ * (24 * x ^ 7 + 420 * x ^ 5 + 3416 * x ^ 3 + 8310 * x) := by unfold euler; /-> ⊢ δ * (x ^ 9 + 36 * x ^ 7 + 630 * x ^ 5 + 5124 * x ^ 3 + 12465 * x) = … -/ ring
      _ ≤ _ := by
        refine add_le_add (by nlinarith [q 9]) ?_
        --> ⊢ 3 / 2 * δ * (24 * x ^ 7 + 420 * x ^ 5 + 3416 * x ^ 3 + 8310 * x) ≤ (1 - v) * (36 * x ^ 7 + (630 - 126 * v) * x ^ 5 + (5124 - 1176 * v + 84 * v ^ 2) * x ^ 3 + (12465 - 2907 * v + 243 * v ^ 2 - 9 * v ^ 3) * x)
        gcongr <;> linarith
  --> ⊢ |(euler { re := x, im := y }).im| ≤ 7936 + 2 * euler x
  · have : (euler (⟨x, y⟩ : ℂ)).im = y * (12465 - 5124 * v + 630 * v ^ 2 - 36 * v ^ 3 + v ^ 4) +
        y * (9 * x ^ 8 + (252 - 84 * v) * x ^ 6 + (3150 - 1260 * v + 126 * v ^ 2) * x ^ 4 +
          (15372 - 6300 * v + 756 * v ^ 2 - 36 * v ^ 3) * x ^ 2) := by
      simp [euler, pow_succ, hv]; ring
    rw [this]
    --> ⊢ |y * (12465 - 5124 * v + 630 * v ^ 2 - 36 * v ^ 3 + v ^ 4) + y * (9 * x ^ 8 + (252 - 84 * v) * x ^ 6 + (3150 - 1260 * v + 126 * v ^ 2) * x ^ 4 + (15372 - 6300 * v + 756 * v ^ 2 - 36 * v ^ 3) * x ^ 2)| ≤ 7936 + 2 * euler x
    refine (abs_add_le _ _).trans (add_le_add ?_ ?_) <;> rw [abs_mul]
    --> ⊢ |y| * |12465 - 5124 * v + 630 * v ^ 2 - 36 * v ^ 3 + v ^ 4| ≤ 7936
    · rw [abs_of_nonneg (a := _ + _) (by linarith [pow_nonneg v0 4])]
      --> ⊢ |y| * (12465 - 5124 * v + 630 * v ^ 2 - 36 * v ^ 3 + v ^ 4) ≤ 7936
      have y0 := abs_nonneg y
      --> y0 : 0 ≤ |y|
      rw [← sq_abs] at hv
      --> hv : v = |y| ^ 2
      generalize |y| = a at hv y0 ht
      --> a : ℝ;  hv : v = a ^ 2;  y0 : 0 ≤ a;  ht : a ≤ 1 - δ
      --> ⊢ a * (12465 - 5124 * v + 630 * v ^ 2 - 36 * v ^ 3 + v ^ 4) ≤ 7936
      subst hv
      --> v0 : 0 ≤ a ^ 2;  v1 : 3 / 2 * δ ≤ 1 - a ^ 2;  v2 : (a ^ 2) ^ 2 ≤ a ^ 2
      --> v3 : (a ^ 2) ^ 3 ≤ (a ^ 2) ^ 2;  v4 : 0 ≤ (a ^ 2) ^ 3
      --> this : (euler { re := x, im := y }).im = y * (12465 - 5124 * a ^ 2 + 630 * (a ^ 2) ^ 2 - 36 * (a ^ 2) ^ 3 + (a ^ 2) ^ 4) + y * (9 * x ^ 8 + (252 - 84 * a ^ 2) * x ^ 6 + (3150 - 1260 * a ^ 2 + 126 * (a ^ 2) ^ 2) * x ^ 4 + (15372 - 6300 * a ^ 2 + 756 * (a ^ 2) ^ 2 - 36 * (a ^ 2) ^ 3) * x ^ 2)
      --> ⊢ a * (12465 - 5124 * a ^ 2 + 630 * (a ^ 2) ^ 2 - 36 * (a ^ 2) ^ 3 + (a ^ 2) ^ 4) ≤ 7936
      have a1 (k : ℕ) : a ^ k ≤ 1 := pow_le_one₀ y0 (by linarith)
      have : 0 ≤ (1 - a) ^ 2 * (7936 + 3407 * a - 1122 * a ^ 2 - 527 * a ^ 3 + 68 * a ^ 4 + 33 * a ^ 5 - 2 * a ^ 6 - a ^ 7) :=
        mul_nonneg (sq_nonneg _) (by linarith [a1 2, a1 3, a1 6, a1 7, pow_nonneg y0 4, pow_nonneg y0 5])
      linarith
    --> ⊢ |y| * |… + …| ≤ 2 * euler x
    · have b1 : 0 ≤ 252 - 84 * v := by linarith
      have b2 : 0 ≤ 3150 - 1260 * v + 126 * v ^ 2 := by linarith
      have b3 : 0 ≤ 15372 - 6300 * v + 756 * v ^ 2 - 36 * v ^ 3 := by linarith
      refine (mul_le_of_le_one_left (abs_nonneg _) (by linarith)).trans ?_
      --> ⊢ … ≤ 2 * euler x
      rw [abs_of_nonneg (by positivity)]
      --> ⊢ … ≤ 2 * euler x
      calc _ ≤ 9 * x ^ 8 + 252 * x ^ 6 + 3150 * x ^ 4 + 15372 * x ^ 2 := by gcongr <;> linarith
        _ ≤ _ := by unfold euler; /-> ⊢ … ≤ 2 * (x ^ 9 + 36 * x ^ 7 + 630 * x ^ 5 + 5124 * x ^ 3 + 12465 * x) -/ linarith [p 1 (3 / 2), p 3 3, p 5 4, p 7 5, q 3, q 5, q 7, q 9]
  --> ⊢ ‖euler' { re := x, im := y }‖ ≤ 20 * (7936 + euler x)
  · have b (a : ℕ) (k : ℕ) : ‖(a : ℂ) * (⟨x, y⟩ : ℂ) ^ k‖ ≤ a * (x + 1) ^ k := by
      rw [norm_mul, norm_pow, Complex.norm_natCast]; /-> ⊢ ↑a * ‖{ re := x, im := y }‖ ^ k ≤ ↑a * (x + 1) ^ k -/ gcongr
    have := norm_add_le_of_le (norm_add_le_of_le (norm_add_le_of_le (norm_add_le_of_le (b 9 8) (b 252 6)) (b 3150 4))
      (b 15372 2)) (b 12465 0)
    --> this : ‖↑9 * { re := x, im := y } ^ 8 + ↑252 * { re := x, im := y } ^ 6 + ↑3150 * { re := x, im := y } ^ 4 + ↑15372 * { re := x, im := y } ^ 2 + ↑12465 * { re := x, im := y } ^ 0‖ ≤ ↑9 * (x + 1) ^ 8 + ↑252 * (x + 1) ^ 6 + ↑3150 * (x + 1) ^ 4 + ↑15372 * (x + 1) ^ 2 + ↑12465 * (x + 1) ^ 0
    simp only [Nat.cast_ofNat, pow_zero, mul_one] at this
    --> this : ‖9 * { re := x, im := y } ^ 8 + 252 * { re := x, im := y } ^ 6 + 3150 * { re := x, im := y } ^ 4 + 15372 * { re := x, im := y } ^ 2 + 12465‖ ≤ 9 * (x + 1) ^ 8 + 252 * (x + 1) ^ 6 + 3150 * (x + 1) ^ 4 + 15372 * (x + 1) ^ 2 + 12465
    refine this.trans ?_
    --> ⊢ 9 * (x + 1) ^ 8 + 252 * (x + 1) ^ 6 + 3150 * (x + 1) ^ 4 + 15372 * (x + 1) ^ 2 + 12465 ≤ 20 * (7936 + euler x)
    unfold euler; /-> ⊢ … ≤ 20 * (7936 + (x ^ 9 + 36 * x ^ 7 + 630 * x ^ 5 + 5124 * x ^ 3 + 12465 * x)) -/ linarith [p 1 (3 / 2), p 3 3, p 5 4, p 7 5, q 3, q 5, q 7, q 9]

/-- The plane without two thick slits along the imaginary axis. -/
def Safe (x0 h : ℝ) (z : ℂ) : Prop := x0 ≤ |z.re| ∨ |z.im| ≤ h

def node (L H : ℝ) (j : ℕ) : ℝ := L / 7936 * euler (j / H)
def nodeWeight (L H : ℝ) (j : ℕ) : ℝ := L / 7936 * euler' (j / H) / H
def rule (L H : ℝ) (n : ℕ) (f : ℕ → ℝ) : ℝ :=
  2 * ∑ j ∈ Finset.range n, nodeWeight L H j * f j - nodeWeight L H 0 * f 0
def ruleError (L H δ : ℝ) (n : ℕ) : ℝ :=
  (160 * exp (-(2 * π * ((1 - δ) * H))) + 80 * exp (-(2 * (1 - δ) * node L H n))) / (δ ^ 2 * L)

theorem quadrature {f : ℝ → ℝ} {L H δ τ : ℝ} (hL : 0 < L) (hL1 : L ≤ 1) (hH : 2 ≤ H) (hδ : 0 < δ) (hδ1 : δ ≤ 1 / 2)
    (hτ : 0 ≤ τ) (hF : ∀ z, Safe (δ * τ / 2) (L + τ) z → DifferentiableAt ℂ F z ∧ ‖F z‖ ≤ M * exp (-2 * |z.re|))
    (he : ∀ z, F (-z) = F z) (hf : ∀ x : ℝ, F x = f x) (n : ℕ) :
    |(∫ x, f x) - rule L H n fun j => f (node L H j)| ≤ M * ruleError L H δ n := by
  have H0 : 0 < H := by linarith
  have hM : 0 ≤ M := by simpa using (norm_nonneg _).trans (hF 0 (.inr (by simp; positivity))).2
  set l := L / 7936 with hl
  have l0 : 0 < l := by positivity
  set G : ℂ → ℂ := fun t => l * euler' (t / H) / H * F (l * euler (t / H)) with hG
  have key (t : ℂ) (ht : |t.im| ≤ (1 - δ) * H) : DifferentiableAt ℂ G t ∧
      δ * (l * euler (|t.re| / H)) ≤ |(l * euler (t / H) : ℂ).re| ∧
      ‖G t‖ ≤ 20 * M / (δ * H) * exp (δ * (l * euler (|t.re| / H)) - 2 * |(l * euler (t / H) : ℂ).re|) := by
    obtain ⟨a, b, c⟩ := euler_strip hδ hδ1 (t / H) (by
      --> ⊢ |(t / ↑H).im| ≤ 1 - δ
      rwa [Complex.div_ofReal_im, abs_div, abs_of_pos H0, div_le_iff₀ H0])
    --> a : δ * euler |(t / ↑H).re| ≤ |(euler (t / ↑H)).re|
    --> b : |(euler (t / ↑H)).im| ≤ 7936 + 2 * euler |(t / ↑H).re|
    --> c : ‖euler' (t / ↑H)‖ ≤ 20 * (7936 + euler |(t / ↑H).re|)
    rw [Complex.div_ofReal_re, abs_div, abs_of_pos H0] at a b c
    --> a : δ * euler (|t.re| / H) ≤ |(euler (t / ↑H)).re|
    --> b : |(euler (t / ↑H)).im| ≤ 7936 + 2 * euler (|t.re| / H)
    --> c : ‖euler' (t / ↑H)‖ ≤ 20 * (7936 + euler (|t.re| / H))
    replace a := mul_le_mul_of_nonneg_left a l0.le
    --> a : l * (δ * euler (|t.re| / H)) ≤ l * |(euler (t / ↑H)).re|
    replace b := mul_le_mul_of_nonneg_left b l0.le
    --> b : l * |(euler (t / ↑H)).im| ≤ l * (7936 + 2 * euler (|t.re| / H))
    replace c := mul_le_mul_of_nonneg_left c l0.le
    --> c : l * ‖euler' (t / ↑H)‖ ≤ l * (20 * (7936 + euler (|t.re| / H)))
    have a' : δ * (l * euler (|t.re| / H)) ≤ |(l * euler (t / H) : ℂ).re| := by
      rw [Complex.re_ofReal_mul, abs_mul, abs_of_pos l0]; /-> ⊢ δ * (l * euler (|t.re| / H)) ≤ l * |(euler (t / ↑H)).re| -/ linarith
    obtain ⟨h1, h2⟩ := hF (l * euler (t / H)) (by
      --> ⊢ Safe (δ * τ / 2) (L + τ) (↑l * euler (t / ↑H))
      rcases le_total (τ / 2) (l * euler (|t.re| / H)) with h | h
      --> h : τ / 2 ≤ l * euler (|t.re| / H)
      · left; /-> ⊢ δ * τ / 2 ≤ |(↑l * euler (t / ↑H)).re| -/ nlinarith
      --> h : l * euler (|t.re| / H) ≤ τ / 2
      · right; rw [Complex.im_ofReal_mul, abs_mul, abs_of_pos l0]; /-> ⊢ l * |(euler (t / ↑H)).im| ≤ L + τ -/ linarith)
    --> h1 : DifferentiableAt ℂ F (↑l * euler (t / ↑H))
    --> h2 : ‖F (↑l * euler (t / ↑H))‖ ≤ M * rexp (-2 * |(↑l * euler (t / ↑H)).re|)
    refine ⟨.mul (by unfold euler'; fun_prop) (h1.comp t (f := fun t : ℂ => l * euler (t / H)) (by unfold euler; fun_prop)), a', ?_⟩
    --> ⊢ ‖G t‖ ≤ 20 * M / (δ * H) * rexp (δ * (l * euler (|t.re| / H)) - 2 * |(↑l * euler (t / ↑H)).re|)
    have h3 : ‖(l * euler' (t / H) / H : ℂ)‖ ≤ 20 * exp (δ * (l * euler (|t.re| / H))) / δ / H := by
      rw [norm_div, norm_mul, Complex.norm_of_nonneg l0.le, Complex.norm_of_nonneg H0.le]
      --> ⊢ l * ‖euler' (t / ↑H)‖ / H ≤ 20 * rexp (δ * (l * euler (|t.re| / H))) / δ / H
      gcongr
      --> ⊢ l * ‖euler' (t / ↑H)‖ ≤ 20 * rexp (δ * (l * euler (|t.re| / H))) / δ
      rw [le_div_iff₀ hδ]
      --> ⊢ l * ‖euler' (t / ↑H)‖ * δ ≤ 20 * rexp (δ * (l * euler (|t.re| / H)))
      nlinarith [add_one_le_exp (δ * (l * euler (|t.re| / H)))]
    refine (norm_mul_le_of_le h3 h2).trans_eq ?_
    --> ⊢ 20 * rexp (δ * (l * euler (|t.re| / H))) / δ / H * (M * rexp (-2 * |(↑l * euler (t / ↑H)).re|)) = …
    rw [sub_eq_add_neg, exp_add]; /-> ⊢ … = 20 * M / (δ * H) * (rexp (δ * (l * euler (|t.re| / H))) * rexp (-(2 * |(↑l * euler (t / ↑H)).re|))) -/ ring_nf
  have lin {x : ℝ} (hx : 0 ≤ x) : δ * L / H * x ≤ δ * (l * euler (x / H)) :=
    calc _ = δ * (l * (7936 * (x / H))) := by rw [hl]; /-> ⊢ δ * L / H * x = δ * (L / 7936 * (7936 * (x / H))) -/ ring
      _ ≤ _ := by gcongr; /-> ⊢ 7936 * (x / H) ≤ euler (x / H) -/ linarith [euler_ge (div_nonneg hx H0.le), div_nonneg hx H0.le]
  have hS : OnStrip G ((1 - δ) * H) (20 * M / (δ * H)) (δ * L / H) := fun t ht => by
    --> t : ℂ;  ht : |t.im| ≤ (1 - δ) * H
    --> ⊢ DifferentiableAt ℂ G t ∧ ‖G t‖ ≤ 20 * M / (δ * H) * rexp (-(δ * L / H) * |t.re|)
    obtain ⟨a, b, c⟩ := key t ht
    --> a : DifferentiableAt ℂ G t;  b : δ * (l * euler (|t.re| / H)) ≤ |(↑l * euler (t / ↑H)).re|
    --> c : ‖G t‖ ≤ 20 * M / (δ * H) * rexp (δ * (l * euler (|t.re| / H)) - 2 * |(↑l * euler (t / ↑H)).re|)
    refine ⟨a, c.trans ?_⟩
    --> ⊢ 20 * M / (δ * H) * rexp (δ * (l * euler (|t.re| / H)) - 2 * |(↑l * euler (t / ↑H)).re|) ≤ …
    gcongr; /-> ⊢ δ * (l * euler (|t.re| / H)) - 2 * |(↑l * euler (t / ↑H)).re| ≤ -(δ * L / H) * |t.re| -/ linarith [lin (abs_nonneg t.re)]
  have hre (x : ℝ) : (l * euler (x / H : ℂ) : ℂ) = (l * euler (x / H) : ℝ) := by simp [euler]
  have hGr (x : ℝ) : G x = (l * euler' (x / H) / H * f (l * euler (x / H)) : ℝ) := by
    simp only [hG, hre, hf]; /-> ⊢ ↑l * euler' (↑x / ↑H) / ↑H * ↑(f (l * euler (x / H))) = ↑(l * euler' (x / H) / H * f (l * euler (x / H))) -/ simp [euler']
  have := hS.trapezoid (by positivity) (by rw [div_le_one H0]; nlinarith) (by nlinarith)
    (fun z => by simp only [hG, neg_div, euler_neg, euler'_neg, mul_neg, he])
    (T := 20 * M / (δ * H) * exp (-(2 * (1 - δ) * node L H n))) n fun j => by
      --> j : ℕ
      --> ⊢ ‖G ↑(j + n)‖ ≤ 20 * M / (δ * H) * rexp (-(2 * (1 - δ) * node L H n)) * rexp (-(δ * L / H) * ↑j)
      refine (key ((j + n : ℕ) : ℝ) (by simp; nlinarith)).2.2.trans ?_
      --> ⊢ 20 * M / (δ * H) * rexp (δ * (l * euler (|(↑↑(j + n)).re| / H)) - 2 * |(↑l * euler (↑↑(j + n) / ↑H)).re|) ≤ …
      rw [mul_assoc _ (exp _), ← exp_add, hre, Complex.ofReal_re, Complex.ofReal_re, Nat.abs_cast]
      --> ⊢ 20 * M / (δ * H) * rexp (δ * (l * euler (↑(j + n) / H)) - 2 * |l * euler (↑(j + n) / H)|) ≤ 20 * M / (δ * H) * rexp (-(2 * (1 - δ) * node L H n) + -(δ * L / H) * ↑j)
      gcongr
      --> ⊢ δ * (l * euler (↑(j + n) / H)) - 2 * |l * euler (↑(j + n) / H)| ≤ -(2 * (1 - δ) * node L H n) + -(δ * L / H) * ↑j
      have a : node L H n ≤ l * euler ((j + n : ℕ) / H) := by
        unfold node; gcongr; apply euler_mono.monotone; gcongr; /-> ⊢ n ≤ j + n -/ omega
      have b : δ * L / H * j ≤ δ * L / H * (j + n : ℕ) := by gcongr; /-> ⊢ j ≤ j + n -/ omega
      have := mul_le_mul_of_nonneg_left a (show 0 ≤ 1 - δ by linarith)
      --> this : (1 - δ) * node L H n ≤ (1 - δ) * (l * euler (↑(j + n) / H))
      linarith [lin (Nat.cast_nonneg (j + n)), le_abs_self (l * euler ((j + n : ℕ) / H))]
  --> this : ‖(∫ (x : ℝ), G ↑x) - (2 * ∑ j ∈ Finset.range n, G ↑j - G 0)‖ ≤ (8 * (20 * M / (δ * H)) * rexp (-(2 * π * ((1 - δ) * H))) + 4 * (20 * M / (δ * H) * rexp (-(2 * (1 - δ) * node L H n)))) / (δ * L / H)
  refine le_trans (le_of_eq ?_) (this.trans_eq (by unfold ruleError; field_simp; /-> ⊢ 20 * M * (8 * rexp (-(H * 2 * π * (1 - δ))) + 4 * rexp (-(2 * (1 - δ) * node L H n))) = M * (rexp (-(H * 2 * π * (1 - δ))) * 160 + rexp (-(2 * (1 - δ) * node L H n)) * 80) -/ ring))
  --> ⊢ … = ‖(∫ (x : ℝ), G ↑x) - (2 * ∑ j ∈ Finset.range n, G ↑j - G 0)‖
  have hd (x : ℝ) : HasDerivAt (fun x => l * euler (x / H)) (l * euler' (x / H) / H) x :=
    (((euler_deriv _).comp x ((hasDerivAt_id' x).div_const H)).const_mul l).congr_deriv (by ring)
  have hp (x : ℝ) : |l * euler' (x / H) / H| = l * euler' (x / H) / H :=
    abs_of_pos (by have := euler'_pos (x / H); /-> x : ℝ;  this : 0 < euler' (x / H)  ⊢ 0 < l * euler' (x / H) / H -/ positivity)
  rw [integral_subst hd ((mulLeft_bijective₀ _ l0.ne').comp (euler_bijective.comp (mulRight_bijective₀ _ (inv_ne_zero H0.ne')))),
    ← Real.norm_eq_abs, ← Complex.norm_real]
  --> ⊢ ‖↑((∫ (x : ℝ), |l * euler' (x / H) / H| • f (l * euler (x / H))) - rule L H n fun j => f (node L H j))‖ = …
  congr 1
  --> ⊢ ↑((∫ (x : ℝ), |l * euler' (x / H) / H| • f (l * euler (x / H))) - rule L H n fun j => f (node L H j)) = (∫ (x : ℝ), G ↑x) - (2 * ∑ j ∈ Finset.range n, G ↑j - G 0)
  simp only [hp, ← Complex.ofReal_natCast, ← Complex.ofReal_zero, hGr, integral_complex_ofReal]
  --> ⊢ ↑((∫ (x : ℝ), (l * euler' (x / H) / H) • f (l * euler (x / H))) - rule L H n fun j => f (node L H j)) = ↑(∫ (x : ℝ), l * euler' (x / H) / H * f (l * euler (x / H))) - (2 * ∑ x ∈ Finset.range n, ↑(l * euler' (↑x / H) / H * f (l * euler (↑x / H))) - ↑(l * euler' (0 / H) / H * f (l * euler (0 / H))))
  simp [rule, node, nodeWeight, hl]

end Trion
end

/-! ## The trial charges, and the quadrature of their energy and residual -/
noncomputable section
namespace Trion
open MeasureTheory Real Set Filter Topology
open Complex (I)

variable {x0 h : ℝ} {z : ℂ}

lemma cosh_ge (x : ℝ) : 1 + x ^ 2 / 2 ≤ cosh x := by
  have h := self_le_sinh_iff.2 (show 0 ≤ |x| / 2 by positivity)
  --> h : |x| / 2 ≤ sinh (|x| / 2)
  rw [← cosh_abs, show |x| = 2 * (|x| / 2) by ring, cosh_two_mul, cosh_sq, ← sq_abs x]
  --> ⊢ 1 + |x| ^ 2 / 2 ≤ sinh (|x| / 2) ^ 2 + 1 + sinh (|x| / 2) ^ 2
  nlinarith [abs_nonneg x]

lemma Safe.pole (hz : Safe x0 h z) (h0 : 0 < x0) {Y : ℝ} (hY : h ^ 2 + x0 ^ 2 ≤ Y) : x0 ^ 2 ≤ ‖z ^ 2 + Y‖ := by
  have e : z ^ 2 + Y = ⟨z.re ^ 2 - z.im ^ 2 + Y, 2 * z.re * z.im⟩ := by apply Complex.ext <;> simp [sq]; /-> ⊢ z.re * z.im + z.im * z.re = 2 * z.re * z.im -/ ring
  rw [e]
  --> ⊢ x0 ^ 2 ≤ ‖{ re := z.re ^ 2 - z.im ^ 2 + Y, im := 2 * z.re * z.im }‖
  rcases hz with hz | hz
  --> hz : x0 ≤ |z.re|
  · refine le_trans (b := z.re ^ 2) (by rw [← sq_abs z.re]; gcongr) (le_of_sq_le_sq ?_ (norm_nonneg _))
    --> ⊢ (z.re ^ 2) ^ 2 ≤ ‖{ re := z.re ^ 2 - z.im ^ 2 + Y, im := 2 * z.re * z.im }‖ ^ 2
    have : 0 ≤ Y := le_trans (by positivity) hY
    have : 0 ≤ 2 * z.re ^ 2 * (z.im ^ 2 + Y) + (Y - z.im ^ 2) ^ 2 := by positivity
    rw [Complex.sq_norm, Complex.normSq_mk]; /-> ⊢ (z.re ^ 2) ^ 2 ≤ (z.re ^ 2 - z.im ^ 2 + Y) * (z.re ^ 2 - z.im ^ 2 + Y) + 2 * z.re * z.im * (2 * z.re * z.im) -/ linarith
  --> hz : |z.im| ≤ h
  · refine le_trans ?_ (Complex.re_le_norm _)
    --> ⊢ x0 ^ 2 ≤ { re := z.re ^ 2 - z.im ^ 2 + Y, im := 2 * z.re * z.im }.re
    have : z.im ^ 2 ≤ h ^ 2 := by rw [← sq_abs]; /-> ⊢ |z.im| ^ 2 ≤ h ^ 2 -/ gcongr
    simp only; /-> ⊢ x0 ^ 2 ≤ z.re ^ 2 - z.im ^ 2 + Y -/ nlinarith

lemma Safe.cosh (hz : Safe x0 h z) (h0 : 0 < x0) (h1 : x0 ≤ 1) (hh : h ≤ π) {γ : ℝ} (hγ : |γ| ≤ 1)
    (hc : x0 ^ 2 ≤ cos h + γ) :
    Complex.cosh z + γ ≠ 0 ∧ ‖(Complex.cosh z + γ)⁻¹‖ ≤ 8 / x0 ^ 2 * exp (-|z.re|) := by
  suffices key : x0 ^ 2 / 8 * exp |z.re| ≤ ‖Complex.cosh z + γ‖ by
    --> key : x0 ^ 2 / 8 * rexp |z.re| ≤ ‖Complex.cosh z + ↑γ‖
    refine ⟨norm_pos_iff.1 (lt_of_lt_of_le (by positivity) key), ?_⟩
    --> ⊢ ‖(Complex.cosh z + ↑γ)⁻¹‖ ≤ 8 / x0 ^ 2 * rexp (-|z.re|)
    rw [norm_inv]
    --> ⊢ ‖Complex.cosh z + ↑γ‖⁻¹ ≤ 8 / x0 ^ 2 * rexp (-|z.re|)
    exact (inv_anti₀ (by positivity) key).trans_eq (by rw [exp_neg]; /-> ⊢ (x0 ^ 2 / 8 * rexp |z.re|)⁻¹ = 8 / x0 ^ 2 * (rexp |z.re|)⁻¹ -/ field_simp)
  have e : (Real.cosh z.re - 1) ^ 2 + (cos z.im + γ) ^ 2 ≤ ‖Complex.cosh z + γ‖ ^ 2 := by
    have a : |γ * cos z.im| ≤ 1 := by rw [abs_mul]; /-> ⊢ |γ| * |cos z.im| ≤ 1 -/ exact mul_le_one₀ hγ (abs_nonneg _) (abs_cos_le_one _)
    have := mul_nonneg (sub_nonneg.2 (one_le_cosh z.re)) (sub_nonneg.2 (abs_le.1 a).1)
    --> this : 0 ≤ (Real.cosh z.re - 1) * (γ * cos z.im - -1)
    rw [Complex.sq_norm, cosh_parts, Complex.normSq_apply]
    --> ⊢ … ≤ ({ re := Real.cosh z.re * cos z.im, im := sinh z.re * sin z.im } + ↑γ).re * ({ re := Real.cosh z.re * cos z.im, im := sinh z.re * sin z.im } + ↑γ).re + ({ re := Real.cosh z.re * cos z.im, im := sinh z.re * sin z.im } + ↑γ).im * ({ re := Real.cosh z.re * cos z.im, im := sinh z.re * sin z.im } + ↑γ).im
    simp only [Complex.add_re, Complex.add_im, Complex.ofReal_re, Complex.ofReal_im, add_zero, ← sq, mul_pow, sinh_sq, sin_sq]
    --> ⊢ … ≤ (Real.cosh z.re * cos z.im + γ) ^ 2 + (Real.cosh z.re ^ 2 - 1) * (1 - cos z.im ^ 2)
    linarith
  rcases le_or_gt x0 |z.re| with hx | hx
  --> hx : x0 ≤ |z.re|
  · refine le_trans (b := Real.cosh z.re - 1) ?_ (le_of_sq_le_sq (by nlinarith) (norm_nonneg _))
    --> ⊢ x0 ^ 2 / 8 * rexp |z.re| ≤ Real.cosh z.re - 1
    have a : x0 ^ 2 ≤ z.re ^ 2 := by rw [← sq_abs z.re]; /-> ⊢ x0 ^ 2 ≤ |z.re| ^ 2 -/ gcongr
    have b : exp |z.re| ≤ 2 * Real.cosh z.re := by rw [← cosh_abs, cosh_eq]; /-> ⊢ rexp |z.re| ≤ 2 * ((rexp |z.re| + rexp (-|z.re|)) / 2) -/ linarith [exp_pos (-|z.re|)]
    have c : x0 ^ 2 ≤ 1 := by nlinarith
    nlinarith [cosh_ge z.re, mul_nonneg (sub_nonneg.2 c) (sub_nonneg.2 (one_le_cosh z.re)), sq_nonneg x0]
  --> hx : |z.re| < x0
  · refine le_trans (b := cos z.im + γ) ?_ (le_of_sq_le_sq (by nlinarith) (norm_nonneg _))
    --> ⊢ x0 ^ 2 / 8 * rexp |z.re| ≤ cos z.im + γ
    have a := cos_le_cos_of_nonneg_of_le_pi (abs_nonneg _) hh (hz.resolve_left hx.not_ge)
    --> a : cos h ≤ cos |z.im|
    have b : exp |z.re| ≤ 8 := (exp_le_exp.2 (hx.le.trans h1)).trans (by linarith [exp_one_lt_d9])
    rw [cos_abs] at a
    --> a : cos h ≤ cos z.im
    nlinarith [sq_nonneg x0]

/-- Even, real, analytic and decaying, away from the slits. -/
structure Tame (x0 h A : ℝ) (φ : ℂ → ℂ) : Prop where
  even : ∀ z, φ (-z) = φ z
  real : ∀ z, φ (starRingEnd ℂ z) = starRingEnd ℂ (φ z)
  bound : ∀ z, Safe x0 (h + π / 2) z → DifferentiableAt ℂ φ z ∧ ‖φ z‖ ≤ A * exp (-|z.re|)

def fractions (m : ℕ) (c Y : ℕ → ℝ) (z : ℂ) : ℂ := ∑ k ∈ Finset.range m, c k / (z ^ 2 + Y k)

/-- Block 1 is tiny near the real axis. As a common factor, it keeps the other blocks from cancelling there. -/
def phi (n m : ℕ) (a γ : ℝ) (c Y : ℕ → ℕ → ℝ) (z : ℂ) : ℂ :=
  (a + fractions m (c 0) (Y 0) z + fractions m (c 1) (Y 1) z * ∑ b ∈ Finset.range n, fractions m (c (b + 2)) (Y (b + 2)) z) *
    (Complex.cosh z + γ)⁻¹

lemma tame_phi {n m : ℕ} {a γ : ℝ} {c Y : ℕ → ℕ → ℝ} {A : ℝ} {B : ℕ → ℝ} (h0 : 0 < x0) (h1 : x0 ≤ 1) (hh : h ≤ 1)
    (hγ : |γ| ≤ 1) (hc : x0 ^ 2 + sin h ≤ γ) (hY : ∀ b < n + 2, ∀ k < m, (h + π / 2) ^ 2 + x0 ^ 2 ≤ Y b k)
    (hB : ∀ b, B b = (∑ k ∈ Finset.range m, |c b k|) / x0 ^ 2)
    (hA : (|a| + B 0 + B 1 * ∑ b ∈ Finset.range n, B (b + 2)) * (8 / x0 ^ 2) ≤ A) :
    Tame x0 h A (phi n m a γ c Y) := by
  refine ⟨fun z => by simp [phi, fractions], fun z => by simp [phi, fractions, Complex.cosh_conj], fun z hz => ?_⟩
  --> z : ℂ;  hz : Safe x0 (h + π / 2) z
  --> ⊢ DifferentiableAt ℂ (phi n m a γ c Y) z ∧ ‖phi n m a γ c Y z‖ ≤ A * rexp (-|z.re|)
  obtain ⟨c1, c2⟩ := hz.cosh h0 h1 (by linarith [two_le_pi]) hγ (by rw [cos_add_pi_div_two]; /-> ⊢ x0 ^ 2 ≤ -sin h + γ -/ linarith)
  --> c1 : Complex.cosh z + ↑γ ≠ 0;  c2 : ‖(Complex.cosh z + ↑γ)⁻¹‖ ≤ 8 / x0 ^ 2 * rexp (-|z.re|)
  have key (b) (hb : b < n + 2) : DifferentiableAt ℂ (fractions m (c b) (Y b)) z ∧ ‖fractions m (c b) (Y b) z‖ ≤ B b := by
    have p {k} (hk : k ∈ Finset.range m) := hz.pole h0 (hY b hb k (Finset.mem_range.1 hk))
    --> p : ∀ {k : ℕ}, k ∈ Finset.range m → x0 ^ 2 ≤ ‖z ^ 2 + ↑(Y b k)‖
    refine ⟨.fun_sum fun k hk => .div (by fun_prop) (by fun_prop) (norm_pos_iff.1 (lt_of_lt_of_le (by positivity) (p hk))), ?_⟩
    --> ⊢ ‖fractions m (c b) (Y b) z‖ ≤ B b
    rw [hB, Finset.sum_div]
    --> ⊢ ‖fractions m (c b) (Y b) z‖ ≤ ∑ i ∈ Finset.range m, |c b i| / x0 ^ 2
    refine norm_sum_le_of_le _ fun k hk => ?_
    --> k : ℕ;  hk : k ∈ Finset.range m  ⊢ ‖↑(c b k) / (z ^ 2 + ↑(Y b k))‖ ≤ |c b k| / x0 ^ 2
    rw [norm_div, Complex.norm_real, Real.norm_eq_abs]; gcongr; /-> ⊢ x0 ^ 2 ≤ ‖z ^ 2 + ↑(Y b k)‖ -/ exact p hk
  obtain ⟨d0, b0⟩ := key 0 (by omega)
  --> d0 : DifferentiableAt ℂ (fractions m (c 0) (Y 0)) z;  b0 : ‖fractions m (c 0) (Y 0) z‖ ≤ B 0
  obtain ⟨d1, b1⟩ := key 1 (by omega)
  --> d1 : DifferentiableAt ℂ (fractions m (c 1) (Y 1)) z;  b1 : ‖fractions m (c 1) (Y 1) z‖ ≤ B 1
  have rest (b) (hb : b ∈ Finset.range n) := key (b + 2) (by simpa using hb)
  --> rest : ∀ b ∈ Finset.range n, DifferentiableAt ℂ (fractions m (c (b + 2)) (Y (b + 2))) z ∧ ‖fractions m (c (b + 2)) (Y (b + 2)) z‖ ≤ B (b + 2)
  refine ⟨.mul ((d0.const_add _).add (d1.mul (.fun_sum fun b hb => (rest b hb).1))) (.inv (by fun_prop) c1),
    le_trans ?_ (mul_le_mul_of_nonneg_right hA (exp_pos _).le)⟩
  --> ⊢ ‖phi n m a γ c Y z‖ ≤ (|a| + B 0 + B 1 * ∑ b ∈ Finset.range n, B (b + 2)) * (8 / x0 ^ 2) * rexp (-|z.re|)
  rw [mul_assoc]
  --> ⊢ ‖phi n m a γ c Y z‖ ≤ (|a| + B 0 + B 1 * ∑ b ∈ Finset.range n, B (b + 2)) * (8 / x0 ^ 2 * rexp (-|z.re|))
  exact norm_mul_le_of_le (norm_add_le_of_le (norm_add_le_of_le (by simp) b0)
    (norm_mul_le_of_le b1 (norm_sum_le_of_le _ fun b hb => (rest b hb).2))) c2

def level (φ : ℂ → ℂ) (y : ℝ) : ℝ → ℝ := fun x => (φ (x + y * I)).re
def levelC (φ : ℂ → ℂ) (y : ℝ) (z : ℂ) : ℂ := (φ (z + y * I) + φ (z + (-y : ℝ) * I)) / 2

variable {A : ℝ} {φ χ : ℂ → ℂ}

lemma Tame.levelC_even (t : Tame x0 h A φ) (y : ℝ) (z : ℂ) : levelC φ y (-z) = levelC φ y z := by
  unfold levelC
  --> ⊢ (φ (-z + ↑y * I) + φ (-z + ↑(-y) * I)) / 2 = (φ (z + ↑y * I) + φ (z + ↑(-y) * I)) / 2
  rw [add_comm, ← t.even, ← t.even (-z + _)]; /-> ⊢ (φ (-(-z + ↑(-y) * I)) + φ (-(-z + ↑y * I))) / 2 = (φ (z + ↑y * I) + φ (z + ↑(-y) * I)) / 2 -/ congr 3 <;> push_cast <;> ring

lemma Tame.levelC_real (t : Tame x0 h A φ) (y x : ℝ) : levelC φ y x = level φ y x := by
  rw [levelC, level, Complex.re_eq_add_conj, ← t.real]; /-> ⊢ (φ (↑x + ↑y * I) + φ (↑x + ↑(-y) * I)) / 2 = (φ (↑x + ↑y * I) + φ ((starRingEnd ℂ) (↑x + ↑y * I))) / 2 -/ simp

lemma Tame.level_even (t : Tame x0 h A φ) (y x : ℝ) : level φ y (-x) = level φ y x :=
  Complex.ofReal_injective (by rw [← t.levelC_real, ← t.levelC_real, Complex.ofReal_neg, t.levelC_even])

lemma Tame.levelC_bound (t : Tame x0 h A φ) {y : ℝ} (hy : |y| ≤ π / 2) (hz : Safe x0 h z) :
    DifferentiableAt ℂ (levelC φ y) z ∧ ‖levelC φ y z‖ ≤ A * exp (-|z.re|) := by
  have key {y : ℝ} (hy : |y| ≤ π / 2) : DifferentiableAt ℂ (fun z => φ (z + y * I)) z ∧ ‖φ (z + y * I)‖ ≤ A * exp (-|z.re|) := by
    obtain ⟨a, b⟩ := t.bound (z + y * I) (hz.imp (by simp) fun h => by simpa using (abs_add_le _ _).trans (add_le_add h hy))
    --> a : DifferentiableAt ℂ φ (z + ↑y * I);  b : ‖φ (z + ↑y * I)‖ ≤ A * rexp (-|(z + ↑y * I).re|)
    exact ⟨a.comp z (by fun_prop), by simpa using b⟩
  obtain ⟨a, b⟩ := key hy
  --> a : DifferentiableAt ℂ (fun z => φ (z + ↑y * I)) z;  b : ‖φ (z + ↑y * I)‖ ≤ A * rexp (-|z.re|)
  obtain ⟨c, d⟩ := key (y := -y) (by rwa [abs_neg])
  --> c : DifferentiableAt ℂ (fun z => φ (z + ↑(-y) * I)) z;  d : ‖φ (z + ↑(-y) * I)‖ ≤ A * rexp (-|z.re|)
  refine ⟨(a.add c).div_const 2, ?_⟩
  --> ⊢ ‖levelC φ y z‖ ≤ A * rexp (-|z.re|)
  rw [levelC, norm_div, Complex.norm_two]; /-> ⊢ ‖φ (z + ↑y * I) + φ (z + ↑(-y) * I)‖ / 2 ≤ A * rexp (-|z.re|) -/ linarith [norm_add_le_of_le b d]

lemma Tame.strip (t : Tame x0 h A φ) (hh : 0 ≤ h) {c : ℝ} (hc : c ≤ 1) : OnStrip φ (π / 2) A c := fun z hz => by
  --> ⊢ DifferentiableAt ℂ φ z ∧ ‖φ z‖ ≤ A * rexp (-c * |z.re|)
  obtain ⟨a, b⟩ := t.bound z (.inr (by linarith))
  --> a : DifferentiableAt ℂ φ z;  b : ‖φ z‖ ≤ A * rexp (-|z.re|)
  have := nonneg_of_mul_nonneg_left ((norm_nonneg _).trans b) (exp_pos _)
  --> this : 0 ≤ A
  exact ⟨a, b.trans (by gcongr; /-> ⊢ -|z.re| ≤ -c * |z.re| -/ nlinarith [abs_nonneg z.re])⟩

lemma Tame.nice (t : Tame x0 h A φ) (hh : 0 ≤ h) : Nice volume (level φ (π / 2)) := by
  have p1 : |π / 2| ≤ π / 2 := (abs_of_pos pi_div_two_pos).le
  have hm : Measurable (level φ (π / 2)) := (Complex.continuous_re.comp ((t.strip hh le_rfl).continuous p1)).measurable
  have hb (x) : |level φ (π / 2) x| ≤ A :=
    (Complex.abs_re_le_norm _).trans (((t.strip hh zero_le_one).le p1 x).trans (by simp))
  refine ⟨hm, ⟨A, hb⟩, (memLp_two_iff_integrable_sq hm.aestronglyMeasurable).2 ?_⟩
  --> ⊢ Integrable (fun x => level φ (π / 2) x ^ 2) volume
  simp only [sq]
  --> ⊢ Integrable (fun x => level φ (π / 2) x * level φ (π / 2) x) volume
  exact ((t.strip hh le_rfl).integrable one_pos p1).re.mul_bdd hm.aestronglyMeasurable (.of_forall hb)

/-- One line's integrand in `merit`, for the charge `f` and the trace `t`, where `C` is `cosh u`. -/
def channel {K : Type} [Field K] (g η f t C : K) : K := (f + g * (t / C)) * (t - η * (f + g * (t / C)))

def integrand {K : Type} [Field K] (g1 g0 η f a b f0 e C : K) : K :=
  2 * channel g1 η f (f + a + e) C + channel g0 η f0 (b + b + f0) C

def channelBound (g η S : ℝ) : ℝ := (1 + |g| * (3 * S)) * (3 + |η| * (1 + |g| * (3 * S)))

lemma channel_le (g η : ℝ) {f t C : ℂ} {B S : ℝ} (hf : ‖f‖ ≤ B) (ht : ‖t‖ ≤ B + B + B) (hC : ‖C⁻¹‖ ≤ S) :
    ‖channel (g : ℂ) η f t C‖ ≤ channelBound g η S * B ^ 2 := by
  have r (x : ℝ) : ‖(x : ℂ)‖ ≤ |x| := by simp
  have hr := norm_add_le_of_le hf (norm_mul_le_of_le (r g) (norm_mul_le_of_le ht hC))
  --> hr : ‖f + ↑g * (t * C⁻¹)‖ ≤ B + |g| * ((B + B + B) * S)
  exact (norm_mul_le_of_le hr (norm_sub_le_of_le ht (norm_mul_le_of_le (r η) hr))).trans_eq (by unfold channelBound; /-> ⊢ (B + |g| * ((B + B + B) * S)) * (B + B + B + |η| * (B + |g| * ((B + B + B) * S))) = (1 + |g| * (3 * S)) * (3 + |η| * (1 + |g| * (3 * S))) * B ^ 2 -/ ring)

def density (σ g1 g0 η : ℝ) (φ χ : ℂ → ℂ) (x : ℝ) : ℝ :=
  integrand g1 g0 η (level φ (π / 2) x) (level φ (π / 2 - 2 * σ) x) (level φ σ x) (level χ (π / 2) x) (level χ σ x) (cosh x)

lemma merit_eq (t : Tame x0 h A φ) (t0 : Tame x0 h A χ) (hh : 0 ≤ h) {σ : ℝ} (hσ : σ ∈ Ioo 0 (π / 4)) (g1 g0 η : ℝ) :
    merit σ g1 g0 η (level φ (π / 2)) (level χ (π / 2)) = ∫ x, density σ g1 g0 η φ χ x := by
  have n1 := t.nice hh
  --> n1 : Nice volume (level φ (π / 2))
  have n0 := t0.nice hh
  --> n0 : Nice volume (level χ (π / 2))
  have hS := sym_state (t.level_even (π / 2)) (t0.level_even (π / 2)) σ
  --> hS : Sym (state σ (level φ (π / 2)) (level χ (π / 2)))
  have hN := nice_state n1 n0 σ
  --> hN : Nice mu (state σ (level φ (π / 2)) (level χ (π / 2)))
  have split {f T : ℝ → ℝ} (g : ℝ) (hf : Nice volume f) (hT : Nice volume T) :
      Integrable (fun x => channel g η (f x) (T x) (cosh x)) ∧
      ∫ x, channel g η (f x) (T x) (cosh x) = dot volume (resid f g T) T - η * dot volume (resid f g T) (resid f g T) := by
    have hr := hf.resid g hT
    --> hr : Nice volume (resid f g T)
    have e (x) : channel g η (f x) (T x) (cosh x) = resid f g T x * T x - η * (resid f g T x * resid f g T x) := by
      unfold channel resid; /-> ⊢ (f x + g * (T x / cosh x)) * (T x - η * (f x + g * (T x / cosh x))) = (f x + g * (T x / cosh x)) * T x - η * ((f x + g * (T x / cosh x)) * (f x + g * (T x / cosh x))) -/ ring
    simp only [e]
    --> ⊢ Integrable (fun x => resid f g T x * T x - η * (resid f g T x * resid f g T x)) volume ∧ ∫ (x : ℝ), resid f g T x * T x - η * (resid f g T x * resid f g T x) = …
    exact ⟨(hr.mul hT).sub ((hr.mul hr).const_mul η), by
      --> ⊢ ∫ (x : ℝ), resid f g T x * T x - η * (resid f g T x * resid f g T x) = dot volume (resid f g T) T - η * dot volume (resid f g T) (resid f g T)
      rw [integral_sub (hr.mul hT) ((hr.mul hr).const_mul η), integral_const_mul]; /-> ⊢ (∫ (a : ℝ), resid f g T a * T a) - η * ∫ (a : ℝ), resid f g T a * resid f g T a = … -/ rfl⟩
  obtain ⟨i1, e1⟩ := split g1 n1 (hN.tr σ)
  --> i1 : Integrable (fun x => channel g1 η (level φ (π / 2) x) (tr σ (state σ (level φ (π / 2)) (level χ (π / 2))) x) (cosh x)) volume
  obtain ⟨i0, e0⟩ := split g0 n0 (hN.tr (π / 2))
  --> i0 : Integrable (fun x => channel g0 η (level χ (π / 2) x) (tr (π / 2) (state σ (level φ (π / 2)) (level χ (π / 2))) x) (cosh x)) volume
  have := integral_add (i1.const_mul 2) i0
  rw [integral_const_mul, e1, e0] at this
  refine Eq.trans (by rw [this]; simp only [merit, form_state n1 n0 hS hN hS]; ring) (?_ : ∫ x, 2 * channel g1 η _
    (tr σ (state σ (level φ (π / 2)) (level χ (π / 2))) x) (cosh x) + channel g0 η (level χ (π / 2) x)
    (tr (π / 2) (state σ (level φ (π / 2)) (level χ (π / 2))) x) (cosh x) = _)
  --> ⊢ ∫ (x : ℝ), 2 * channel g1 η (level φ (π / 2) x) (tr σ (state σ (level φ (π / 2)) (level χ (π / 2))) x) (cosh x) + channel g0 η (level χ (π / 2) x) (tr (π / 2) (state σ (level φ (π / 2)) (level χ (π / 2))) x) (cosh x) = ∫ (x : ℝ), density σ g1 g0 η φ χ x
  obtain ⟨a, b⟩ := tr_state n1 n0 (t.level_even _) (t0.level_even _) hσ
  --> a : tr σ (state σ (level φ (π / 2)) (level χ (π / 2))) = fun u => level φ (π / 2) u + Kop (cos (π / 2 - 2 * σ)) (level φ (π / 2)) u + Kop (cos σ) (level χ (π / 2)) u
  --> b : tr (π / 2) (state σ (level φ (π / 2)) (level χ (π / 2))) = fun u => Kop (cos σ) (level φ (π / 2)) u + Kop (cos σ) (level φ (π / 2)) u + level χ (π / 2) u
  have P {φ} (t : Tame x0 h A φ) {y : ℝ} (hy : |y| < π / 2) : Kop (cos y) (level φ (π / 2)) = level φ y :=
    (t.strip hh zero_le_one).poisson t.real t.even hy
  obtain ⟨s1, s2⟩ := hσ
  --> s1 : 0 < σ;  s2 : σ < π / 4
  have y1 : |σ| < π / 2 := abs_lt.2 ⟨by linarith, by linarith⟩
  have y2 : |π / 2 - 2 * σ| < π / 2 := abs_lt.2 ⟨by linarith, by linarith⟩
  rw [a, b, P t y1, P t y2, P t0 y1]; /-> ⊢ ∫ (x : ℝ), 2 * channel g1 η (level φ (π / 2) x) ((fun u => level φ (π / 2) u + level φ (π / 2 - 2 * σ) u + level χ σ u) x) (cosh x) + channel g0 η (level χ (π / 2) x) ((fun u => level φ σ u + level φ σ u + level χ (π / 2) u) x) (cosh x) = ∫ (x : ℝ), density σ g1 g0 η φ χ x -/ rfl

theorem merit_rule {L H δ τ σ : ℝ} (hL : 0 < L) (hL1 : L + τ ≤ 1) (hH : 2 ≤ H) (hδ : 0 < δ) (hδ1 : δ ≤ 1 / 2) (hτ : 0 < τ)
    (t : Tame (δ * τ / 2) (L + τ) A φ) (t0 : Tame (δ * τ / 2) (L + τ) A χ) (hσ : σ ∈ Ioo 0 (π / 4)) (n : ℕ) (g1 g0 η : ℝ) :
    |merit σ g1 g0 η (level φ (π / 2)) (level χ (π / 2)) - rule L H n fun j => density σ g1 g0 η φ χ (node L H j)| ≤
      (2 * channelBound g1 η (8 / (δ * τ / 2) ^ 2) + channelBound g0 η (8 / (δ * τ / 2) ^ 2)) * A ^ 2 * ruleError L H δ n := by
  rw [merit_eq t t0 (by positivity) hσ]
  --> ⊢ |(∫ (x : ℝ), density σ g1 g0 η φ χ x) - …| ≤ …
  refine quadrature (F := fun z => integrand (g1 : ℂ) g0 η (levelC φ (π / 2) z) (levelC φ (π / 2 - 2 * σ) z)
    (levelC φ σ z) (levelC χ (π / 2) z) (levelC χ σ z) (Complex.cosh z)) hL (by linarith) hH hδ hδ1 hτ.le (fun z hz => ?_)
    (fun z => by simp only [t.levelC_even, t0.levelC_even, Complex.cosh_neg])
    (fun x => by simp [t.levelC_real, t0.levelC_real, density, integrand, channel]) n
  --> z : ℂ;  hz : Safe (δ * τ / 2) (L + τ) z
  --> ⊢ DifferentiableAt ℂ (fun z => integrand (↑g1) (↑g0) (↑η) (levelC φ (π / 2) z) (levelC φ (π / 2 - 2 * σ) z) (levelC φ σ z) (levelC χ (π / 2) z) (levelC χ σ z) (Complex.cosh z)) z ∧ ‖integrand (↑g1) (↑g0) (↑η) (levelC φ (π / 2) z) (levelC φ (π / 2 - 2 * σ) z) (levelC φ σ z) (levelC χ (π / 2) z) (levelC χ σ z) (Complex.cosh z)‖ ≤ … * rexp (-2 * |z.re|)
  obtain ⟨s1, s2⟩ := hσ
  --> s1 : 0 < σ;  s2 : σ < π / 4
  have y0 : |π / 2| ≤ π / 2 := abs_le.2 ⟨by linarith, by linarith⟩
  have y1 : |σ| ≤ π / 2 := abs_le.2 ⟨by linarith, by linarith⟩
  have y2 : |π / 2 - 2 * σ| ≤ π / 2 := abs_le.2 ⟨by linarith, by linarith⟩
  obtain ⟨d0, b0⟩ := t.levelC_bound y0 hz
  --> d0 : DifferentiableAt ℂ (levelC φ (π / 2)) z;  b0 : ‖levelC φ (π / 2) z‖ ≤ A * rexp (-|z.re|)
  obtain ⟨d1, b1⟩ := t.levelC_bound y2 hz
  --> d1 : DifferentiableAt ℂ (levelC φ (π / 2 - 2 * σ)) z
  --> b1 : ‖levelC φ (π / 2 - 2 * σ) z‖ ≤ A * rexp (-|z.re|)
  obtain ⟨d2, b2⟩ := t.levelC_bound y1 hz
  --> d2 : DifferentiableAt ℂ (levelC φ σ) z;  b2 : ‖levelC φ σ z‖ ≤ A * rexp (-|z.re|)
  obtain ⟨d3, b3⟩ := t0.levelC_bound y0 hz
  --> d3 : DifferentiableAt ℂ (levelC χ (π / 2)) z;  b3 : ‖levelC χ (π / 2) z‖ ≤ A * rexp (-|z.re|)
  obtain ⟨d4, b4⟩ := t0.levelC_bound y1 hz
  --> d4 : DifferentiableAt ℂ (levelC χ σ) z;  b4 : ‖levelC χ σ z‖ ≤ A * rexp (-|z.re|)
  have x1 : δ * τ / 2 ≤ 1 / 2 := by nlinarith
  have x2 : 0 < δ * τ / 2 := by positivity
  obtain ⟨c1, c2⟩ := hz.cosh (γ := 0) x2 (by linarith) (by linarith [two_le_pi]) (by simp)
    (by nlinarith [one_sub_sq_div_two_le_cos (x := L + τ)])
  --> c1 : Complex.cosh z + ↑0 ≠ 0;  c2 : ‖(Complex.cosh z + ↑0)⁻¹‖ ≤ 8 / (δ * τ / 2) ^ 2 * rexp (-|z.re|)
  rw [Complex.ofReal_zero, add_zero] at c1 c2
  --> c1 : Complex.cosh z ≠ 0;  c2 : ‖(Complex.cosh z)⁻¹‖ ≤ 8 / (δ * τ / 2) ^ 2 * rexp (-|z.re|)
  replace c2 := c2.trans (mul_le_of_le_one_right (by positivity) (by simp))
  --> c2 : ‖(Complex.cosh z)⁻¹‖ ≤ 8 / (δ * τ / 2) ^ 2
  refine ⟨by unfold integrand channel; fun_prop (disch := assumption), ?_⟩
  --> ⊢ ‖integrand (↑g1) (↑g0) (↑η) (levelC φ (π / 2) z) (levelC φ (π / 2 - 2 * σ) z) (levelC φ σ z) (levelC χ (π / 2) z) (levelC χ σ z) (Complex.cosh z)‖ ≤ (2 * channelBound g1 η (8 / (δ * τ / 2) ^ 2) + channelBound g0 η (8 / (δ * τ / 2) ^ 2)) * A ^ 2 * rexp (-2 * |z.re|)
  refine (norm_add_le_of_le (norm_mul_le_of_le Complex.norm_two.le
    (channel_le g1 η b0 (norm_add_le_of_le (norm_add_le_of_le b0 b1) b4) c2))
    (channel_le g0 η b3 (norm_add_le_of_le (norm_add_le_of_le b2 b2) b3) c2)).trans_eq ?_
  --> ⊢ 2 * (… * (A * rexp (-|z.re|)) ^ 2) + … * (A * rexp (-|z.re|)) ^ 2 = (2 * channelBound g1 η (8 / (δ * τ / 2) ^ 2) + channelBound g0 η (8 / (δ * τ / 2) ^ 2)) * A ^ 2 * rexp (-2 * |z.re|)
  rw [show -2 * |z.re| = -|z.re| + -|z.re| by ring, exp_add]; /-> ⊢ … = … * (rexp (-|z.re|) * rexp (-|z.re|)) -/ ring

end Trion
end

/-! ## A coarse bound on the Birman–Schwinger operator, from the charges of finitely many cells -/
noncomputable section
namespace Trion
open MeasureTheory Real Set Filter Topology

def hat (f : ℝ → ℝ) (ξ : ℝ) : ℝ := ∫ u, f u * cos (u * ξ)

variable {f g : ℝ → ℝ} {y : ℝ}

lemma integrable_cos (hf : Integrable f) (ξ : ℝ) : Integrable fun u => f u * cos (u * ξ) :=
  hf.mul_bdd (by fun_prop) (.of_forall fun _ => abs_cos_le_one _)

lemma hat_swap (hf : Integrable f) (hg : Integrable g) :
    Integrable (fun ξ => f ξ * hat g ξ) ∧ ∫ v, g v * hat f v = ∫ ξ, f ξ * hat g ξ := by
  have hi : Integrable (fun p : ℝ × ℝ => f p.1 * (g p.2 * cos (p.2 * p.1))) (volume.prod volume) := by
    simp only [← mul_assoc]; /-> ⊢ Integrable (fun p => f p.1 * g p.2 * cos (p.2 * p.1)) (volume.prod volume) -/ exact (hf.mul_prod hg).mul_bdd (by fun_prop) (.of_forall fun _ => abs_cos_le_one _)
  simp only [hat, ← integral_const_mul]
  --> ⊢ Integrable (fun ξ => ∫ (a : ℝ), f ξ * (g a * cos (a * ξ))) volume ∧ ∫ (v : ℝ) (a : ℝ), g v * (f a * cos (a * v)) = ∫ (ξ : ℝ) (a : ℝ), f ξ * (g a * cos (a * ξ))
  refine ⟨hi.integral_prod_left, ?_⟩
  --> ⊢ ∫ (v : ℝ) (a : ℝ), g v * (f a * cos (a * v)) = ∫ (ξ : ℝ) (a : ℝ), f ξ * (g a * cos (a * ξ))
  rw [integral_integral_swap (f := fun a b => f a * (g b * cos (b * a))) hi]
  --> ⊢ ∫ (v : ℝ) (a : ℝ), g v * (f a * cos (a * v)) = ∫ (y : ℝ) (x : ℝ), f x * (g y * cos (y * x))
  congr 1; ext v; congr 1; ext ξ; /-> v ξ : ℝ  ⊢ g v * (f ξ * cos (ξ * v)) = f ξ * (g v * cos (v * ξ)) -/ ring_nf

lemma symbol_pos (y ξ : ℝ) : 0 < symbol y ξ := by have := cosh_pos (π / 2 * ξ); unfold symbol; /-> this : 0 < cosh (π / 2 * ξ)  ⊢ 0 < rexp (-(ξ * y)) / (2 * π * cosh (π / 2 * ξ)) -/ positivity

lemma integral_symbol (hy : |y| < π / 2) : Integrable (symbol y) ∧ ∫ ξ, symbol y ξ = 1 / (π * cos y) := by
  have hc := cos_pos_of_mem_Ioo (abs_lt.1 hy)
  --> hc : 0 < cos y
  have : ∫ ξ, symbol y ξ = 1 / (π * cos y) := by
    have := ker_fourier hy 0
    --> this : ∫ (ξ : ℝ), symbol y ξ * cos (ξ * 0) = ker (cos y) 0
    simp [ker] at this; rw [this]; /-> this : ∫ (ξ : ℝ), symbol y ξ = cos y / (π * cos y ^ 2)  ⊢ cos y / (π * cos y ^ 2) = 1 / (π * cos y) -/ field_simp
  exact ⟨.of_integral_ne_zero (by rw [this]; positivity), this⟩

lemma ker2_fourier (hy : |y| < π / 2) (u v : ℝ) : ker2 (cos y) u v = hat (fun ξ => symbol y ξ * cos (ξ * u)) v := by
  have hi := integrable_cos (integral_symbol hy).1
  --> hi : ∀ (ξ : ℝ), Integrable (fun u => symbol y u * cos (u * ξ)) volume
  rw [ker2, ← ker_fourier hy, ← ker_fourier hy, ← integral_add (hi _) (hi _), ← integral_div, hat]
  --> ⊢ ∫ (a : ℝ), (symbol y a * cos (a * (v - u)) + symbol y a * cos (a * (v + u))) / 2 = ∫ (u_1 : ℝ), symbol y u_1 * cos (u_1 * u) * cos (u_1 * v)
  congr 1; ext ξ; rw [mul_sub, mul_add, cos_sub, cos_add]; /-> ξ : ℝ  ⊢ (symbol y ξ * (cos (ξ * v) * cos (ξ * u) + sin (ξ * v) * sin (ξ * u)) + symbol y ξ * (cos (ξ * v) * cos (ξ * u) - sin (ξ * v) * sin (ξ * u))) / 2 = symbol y ξ * cos (ξ * u) * cos (ξ * v) -/ ring

lemma dot_Kop (hy : |y| < π / 2) (hf : Integrable f) (hg : Integrable g) :
    Integrable (fun ξ => symbol y ξ * hat g ξ * hat f ξ) ∧ dot volume f (Kop (cos y) g) = ∫ ξ, symbol y ξ * hat g ξ * hat f ξ := by
  have hs := (integral_symbol hy).1
  --> hs : Integrable (symbol y) volume
  have : Kop (cos y) g = hat fun ξ => symbol y ξ * hat g ξ := by
    ext u
    --> u : ℝ  ⊢ Kop (cos y) g u = hat (fun ξ => symbol y ξ * hat g ξ) u
    simp only [Kop, ker2_fourier hy, mul_comm _ (g _), (hat_swap (integrable_cos hs u) hg).2]
    --> ⊢ ∫ (ξ : ℝ), symbol y ξ * cos (ξ * u) * hat g ξ = hat (fun ξ => symbol y ξ * hat g ξ) u
    rw [hat]; congr 1; ext ξ; /-> ξ : ℝ  ⊢ symbol y ξ * cos (ξ * u) * hat g ξ = symbol y ξ * hat g ξ * cos (ξ * u) -/ ring
  rw [this]; /-> ⊢ … ∧ dot volume f (hat fun ξ => symbol y ξ * hat g ξ) = … -/ exact hat_swap (hat_swap hs hg).1 hf

def moment (y : ℝ) : ℝ :=
  1 / (π * cos y) + (1 / (π * cos (y + (π / 2 - y) / 4)) + 1 / (π * cos (y - (π / 2 - y) / 4)) - 2 * (1 / (π * cos y))) / ((π / 2 - y) / 4) ^ 2

lemma moment_spec (hy : y ∈ Ioo 0 (π / 2)) : ∃ m : ℝ → ℝ, Integrable m ∧ ∫ ξ, m ξ = moment y ∧ ∀ ξ, symbol y ξ * (1 + ξ ^ 2) ≤ m ξ := by
  obtain ⟨y0, y1⟩ := hy
  --> y0 : 0 < y;  y1 : y < π / 2
  unfold moment
  --> ⊢ ∃ m, Integrable m volume ∧ ∫ (ξ : ℝ), m ξ = 1 / (π * cos y) + (1 / (π * cos (y + (π / 2 - y) / 4)) + 1 / (π * cos (y - (π / 2 - y) / 4)) - 2 * (1 / (π * cos y))) / ((π / 2 - y) / 4) ^ 2 ∧ …
  set τ := (π / 2 - y) / 4 with hτ
  --> ⊢ ∃ m, Integrable m volume ∧ ∫ (ξ : ℝ), m ξ = 1 / (π * cos y) + (1 / (π * cos (y + τ)) + 1 / (π * cos (y - τ)) - 2 * (1 / (π * cos y))) / τ ^ 2 ∧ …
  obtain ⟨i0, e0⟩ := integral_symbol (y := y) (abs_lt.2 ⟨by linarith, by linarith⟩)
  --> i0 : Integrable (symbol y) volume;  e0 : ∫ (ξ : ℝ), symbol y ξ = 1 / (π * cos y)
  obtain ⟨i1, e1⟩ := integral_symbol (y := y + τ) (abs_lt.2 ⟨by linarith, by linarith⟩)
  --> i1 : Integrable (symbol (y + τ)) volume;  e1 : ∫ (ξ : ℝ), symbol (y + τ) ξ = 1 / (π * cos (y + τ))
  obtain ⟨i2, e2⟩ := integral_symbol (y := y - τ) (abs_lt.2 ⟨by linarith, by linarith⟩)
  --> i2 : Integrable (symbol (y - τ)) volume;  e2 : ∫ (ξ : ℝ), symbol (y - τ) ξ = 1 / (π * cos (y - τ))
  have i3 := ((i1.fun_add i2).sub' (i0.const_mul 2)).div_const (τ ^ 2)
  --> i3 : Integrable (fun x => (symbol (y + τ) x + symbol (y - τ) x - 2 * symbol y x) / τ ^ 2) volume
  refine ⟨_, i0.fun_add i3, ?_, fun ξ => ?_⟩
  --> ⊢ ∫ (ξ : ℝ), symbol y ξ + (symbol (y + τ) ξ + symbol (y - τ) ξ - 2 * symbol y ξ) / τ ^ 2 = …
  · rw [integral_add i0 i3, integral_div, integral_sub (i1.fun_add i2) (i0.const_mul 2), integral_add i1 i2, integral_const_mul, e0, e1, e2]
  --> ξ : ℝ
  --> ⊢ symbol y ξ * (1 + ξ ^ 2) ≤ symbol y ξ + (symbol (y + τ) ξ + symbol (y - τ) ξ - 2 * symbol y ξ) / τ ^ 2
  · have : symbol (y + τ) ξ + symbol (y - τ) ξ = symbol y ξ * (2 * cosh (ξ * τ)) := by
      simp only [symbol, cosh_eq (ξ * τ), sub_eq_add_neg, mul_add ξ, neg_add, exp_add, mul_neg, neg_neg]; /-> ⊢ rexp (-(ξ * y)) * rexp (-(ξ * τ)) / (2 * π * cosh (π / 2 * ξ)) + rexp (-(ξ * y)) * rexp (ξ * τ) / (2 * π * cosh (π / 2 * ξ)) = rexp (-(ξ * y)) / (2 * π * cosh (π / 2 * ξ)) * (2 * ((rexp (ξ * τ) + rexp (-(ξ * τ))) / 2)) -/ ring
    rw [this, mul_add, mul_one, add_le_add_iff_left, le_div_iff₀ (pow_pos (by linarith) 2)]
    --> ⊢ symbol y ξ * ξ ^ 2 * τ ^ 2 ≤ symbol y ξ * (2 * cosh (ξ * τ)) - 2 * symbol y ξ
    linarith [mul_le_mul_of_nonneg_left (cosh_ge (ξ * τ)) (symbol_pos y ξ).le]

variable {n : ℕ} {x F G : ℕ → ℝ}

def trig (n : ℕ) (x F : ℕ → ℝ) (ξ : ℝ) : ℝ := ∑ i ∈ Finset.range n, F i * cos (x i * ξ)
def disc (n : ℕ) (x : ℕ → ℝ) (y : ℝ) (F G : ℕ → ℝ) : ℝ :=
  ∑ i ∈ Finset.range n, ∑ j ∈ Finset.range n, F i * G j * ker2 (cos y) (x i) (x j)

/-- `f` is close to the point charges `F i` at `x i`. -/
def Approx (n : ℕ) (x : ℕ → ℝ) (f : ℝ → ℝ) (F : ℕ → ℝ) (e : ℝ) : Prop :=
  Integrable f ∧ ∀ ξ, (hat f ξ - trig n x F ξ) ^ 2 ≤ (1 + ξ ^ 2) * e

lemma disc_fourier (hy : |y| < π / 2) (n : ℕ) (x F G : ℕ → ℝ) :
    Integrable (fun ξ => trig n x F ξ * trig n x G ξ * symbol y ξ) ∧ ∫ ξ, trig n x F ξ * trig n x G ξ * symbol y ξ = disc n x y F G := by
  have e (ξ) : trig n x F ξ * trig n x G ξ * symbol y ξ =
      ∑ p ∈ Finset.range n ×ˢ Finset.range n, F p.1 * G p.2 * (symbol y ξ * cos (ξ * x p.1) * cos (ξ * x p.2)) := by
    rw [trig, trig, Finset.sum_mul_sum, ← Finset.sum_product', Finset.sum_mul]; congr 1; ext p; /-> p : ℕ × ℕ  ⊢ F p.1 * cos (x p.1 * ξ) * (G p.2 * cos (x p.2 * ξ)) * symbol y ξ = … -/ ring_nf
  have hi (p : ℕ × ℕ) := (integrable_cos (integrable_cos (integral_symbol hy).1 (x p.1)) (x p.2)).const_mul (F p.1 * G p.2)
  --> hi : ∀ (p : ℕ × ℕ), Integrable (fun x_1 => F p.1 * G p.2 * (symbol y x_1 * cos (x_1 * x p.1) * cos (x_1 * x p.2))) volume
  simp only [e]
  --> ⊢ Integrable (fun ξ => ∑ p ∈ Finset.range n ×ˢ Finset.range n, F p.1 * G p.2 * (symbol y ξ * cos (ξ * x p.1) * cos (ξ * x p.2))) volume ∧ ∫ (ξ : ℝ), ∑ p ∈ Finset.range n ×ˢ Finset.range n, F p.1 * G p.2 * (symbol y ξ * cos (ξ * x p.1) * cos (ξ * x p.2)) = disc n x y F G
  refine ⟨integrable_finsetSum _ fun p _ => hi p, ?_⟩
  --> ⊢ ∫ (ξ : ℝ), ∑ p ∈ Finset.range n ×ˢ Finset.range n, F p.1 * G p.2 * (symbol y ξ * cos (ξ * x p.1) * cos (ξ * x p.2)) = disc n x y F G
  rw [integral_finsetSum _ fun p _ => hi p, Finset.sum_product]
  --> ⊢ ∑ x_1 ∈ Finset.range n, ∑ y_1 ∈ Finset.range n, ∫ (a : ℝ), F (x_1, y_1).1 * G (x_1, y_1).2 * (symbol y a * cos (a * x (x_1, y_1).1) * cos (a * x (x_1, y_1).2)) = disc n x y F G
  simp only [disc, integral_const_mul, ker2_fourier hy, hat]

lemma Approx.bilinear {e e' p q τ : ℝ} (hf : Approx n x f F e) (hg : Approx n x g G e') (hy : y ∈ Ioo 0 (π / 2))
    (hp : 0 < p) (hq : 0 < q) (hτ : 0 < τ) : 2 * dot volume f (Kop (cos y) g) ≤
      2 * disc n x y F G + p * disc n x y F F + q * disc n x y G G + ((1 / q + τ) * e + (1 / p + 1 / τ) * e') * moment y := by
  have hy' : |y| < π / 2 := by rw [abs_of_pos hy.1]; /-> ⊢ y < π / 2 -/ exact hy.2
  obtain ⟨m, i4, e4, hm⟩ := moment_spec hy
  --> m : ℝ → ℝ;  i4 : Integrable m volume;  e4 : ∫ (ξ : ℝ), m ξ = moment y
  --> hm : ∀ (ξ : ℝ), symbol y ξ * (1 + ξ ^ 2) ≤ m ξ
  obtain ⟨i0, e0⟩ := dot_Kop hy' hf.1 hg.1
  --> i0 : Integrable (fun ξ => symbol y ξ * hat g ξ * hat f ξ) volume
  --> e0 : dot volume f (Kop (cos y) g) = ∫ (ξ : ℝ), symbol y ξ * hat g ξ * hat f ξ
  obtain ⟨i1, e1⟩ := disc_fourier hy' n x F G
  --> i1 : Integrable (fun ξ => trig n x F ξ * trig n x G ξ * symbol y ξ) volume
  --> e1 : ∫ (ξ : ℝ), trig n x F ξ * trig n x G ξ * symbol y ξ = disc n x y F G
  obtain ⟨i2, e2⟩ := disc_fourier hy' n x F F
  --> i2 : Integrable (fun ξ => trig n x F ξ * trig n x F ξ * symbol y ξ) volume
  --> e2 : ∫ (ξ : ℝ), trig n x F ξ * trig n x F ξ * symbol y ξ = disc n x y F F
  obtain ⟨i3, e3⟩ := disc_fourier hy' n x G G
  --> i3 : Integrable (fun ξ => trig n x G ξ * trig n x G ξ * symbol y ξ) volume
  --> e3 : ∫ (ξ : ℝ), trig n x G ξ * trig n x G ξ * symbol y ξ = disc n x y G G
  have j2 := (i1.const_mul 2).fun_add (i2.const_mul p)
  --> j2 : Integrable (fun i => 2 * (trig n x F i * trig n x G i * symbol y i) + p * (trig n x F i * trig n x F i * symbol y i)) volume
  have j3 := j2.fun_add (i3.const_mul q)
  --> j3 : Integrable (fun i => 2 * (trig n x F i * trig n x G i * symbol y i) + p * (trig n x F i * trig n x F i * symbol y i) + q * (trig n x G i * trig n x G i * symbol y i)) volume
  simp only [e0, ← e1, ← e2, ← e3, ← e4, ← integral_const_mul]
  --> ⊢ ∫ (a : ℝ), 2 * (symbol y a * hat g a * hat f a) ≤ (((∫ (a : ℝ), 2 * (trig n x F a * trig n x G a * symbol y a)) + ∫ (a : ℝ), p * (trig n x F a * trig n x F a * symbol y a)) + ∫ (a : ℝ), q * (trig n x G a * trig n x G a * symbol y a)) + ∫ (a : ℝ), … * m a
  rw [← integral_add (i1.const_mul _) (i2.const_mul _), ← integral_add j2 (i3.const_mul _), ← integral_add j3 (i4.const_mul _)]
  --> ⊢ … ≤ ∫ (a : ℝ), … + … + … + …
  refine integral_mono (i0.const_mul _) (j3.fun_add (i4.const_mul _)) fun ξ => ?_
  --> ξ : ℝ
  --> ⊢ 2 * (symbol y ξ * hat g ξ * hat f ξ) ≤ 2 * (trig n x F ξ * trig n x G ξ * symbol y ξ) + p * (trig n x F ξ * trig n x F ξ * symbol y ξ) + q * (trig n x G ξ * trig n x G ξ * symbol y ξ) + … * m ξ
  have he : 0 ≤ e := by simpa using (sq_nonneg _).trans (hf.2 0)
  have he' : 0 ≤ e' := by simpa using (sq_nonneg _).trans (hg.2 0)
  have am {t : ℝ} (ht : 0 < t) (a b : ℝ) : 2 * a * b ≤ t * a ^ 2 + 1 / t * b ^ 2 :=
    le_of_sub_nonneg (le_of_le_of_eq (show 0 ≤ (t * a - b) ^ 2 / t by positivity) (by field_simp; /-> t : ℝ;  ht : 0 < t;  a b : ℝ  ⊢ (t * a - b) ^ 2 = t ^ 2 * a ^ 2 + b ^ 2 - t * a * b * 2 -/ ring))
  have a := mul_le_mul_of_nonneg_left (hf.2 ξ) (show 0 ≤ 1 / q + τ by positivity)
  --> a : (1 / q + τ) * (hat f ξ - trig n x F ξ) ^ 2 ≤ (1 / q + τ) * ((1 + ξ ^ 2) * e)
  have b := mul_le_mul_of_nonneg_left (hg.2 ξ) (show 0 ≤ 1 / p + 1 / τ by positivity)
  --> b : (1 / p + 1 / τ) * (hat g ξ - trig n x G ξ) ^ 2 ≤ (1 / p + 1 / τ) * ((1 + ξ ^ 2) * e')
  have c := mul_le_mul_of_nonneg_left (hm ξ) (show 0 ≤ (1 / q + τ) * e + (1 / p + 1 / τ) * e' by positivity)
  --> c : ((1 / q + τ) * e + (1 / p + 1 / τ) * e') * (symbol y ξ * (1 + ξ ^ 2)) ≤ ((1 / q + τ) * e + (1 / p + 1 / τ) * e') * m ξ
  have := mul_le_mul_of_nonneg_left (add_le_add (add_le_add a b) (add_le_add (am hp (trig n x F ξ) (hat g ξ - trig n x G ξ))
    (add_le_add (am hq (trig n x G ξ) (hat f ξ - trig n x F ξ)) (am hτ (hat f ξ - trig n x F ξ) (hat g ξ - trig n x G ξ))))) (symbol_pos y ξ).le
  simp only; linarith

structure Mesh (n : ℕ) (x : ℕ → ℝ) : Prop where
  zero : x 0 = 0
  step : ∀ i < n, 0 ≤ x i ∧ x i < x (i + 1)
  last : 3 ≤ x n

lemma Mesh.split (h : Mesh n x) (hf : Integrable f) (he : ∀ u, f (-u) = f u) :
    ∫ u, f u = 2 * ((∑ i ∈ Finset.range n, ∫ u in x i..x (i + 1), f u) + ∫ u in Ioi (x n), f u) := by
  rw [intervalIntegral.sum_integral_adjacent_intervals fun _ _ => hf.intervalIntegrable,
    intervalIntegral.integral_interval_add_Ioi hf.integrableOn hf.integrableOn, h.zero, ← integral_comp_abs]
  --> ⊢ ∫ (u : ℝ), f u = ∫ (x : ℝ), f |x|
  congr 1; ext u; /-> u : ℝ  ⊢ f u = f |u| -/ rcases abs_choice u with h | h <;> simp only [h, he]

def cell (x : ℕ → ℝ) (f : ℝ → ℝ) (i : ℕ) : ℝ := 2 * ∫ u in x i..x (i + 1), f u
def stiffness (x : ℕ → ℝ) (a : ℝ) (i : ℕ) : ℝ := (a * cosh (x i) - 1) / (2 * (x (i + 1) - x i))
def spread (n : ℕ) (x : ℕ → ℝ) (a : ℝ) : ℝ :=
  (∑ i ∈ Finset.range n, 2 * (x (i + 1) - x i) * ((x (i + 1) - x i) ^ 2 / (a * cosh (x i) - 1 + (x (i + 1) - x i) ^ 2 / 2))) + 8 * exp (-x n)

lemma young {W ω d : ℝ} (hW : 0 ≤ W) (hω : 0 ≤ ω) (h : d ^ 2 ≤ ω * W) (f t : ℝ) : 2 * t * (f * d) ≤ W * f ^ 2 + t ^ 2 * ω := by
  refine le_of_sq_le_sq ?_ (by positivity)
  --> ⊢ (2 * t * (f * d)) ^ 2 ≤ (W * f ^ 2 + t ^ 2 * ω) ^ 2
  nlinarith [sq_nonneg (W * f ^ 2 - t ^ 2 * ω), mul_le_mul_of_nonneg_left h (sq_nonneg (t * f))]

lemma Mesh.approx (h : Mesh n x) {a : ℝ} (ha : 1 ≤ a) (hf : Integrable f) (he : ∀ u, f (-u) = f u)
    (hE : Integrable fun u => (a * cosh u - 1) * f u ^ 2) :
    ∑ i ∈ Finset.range n, stiffness x a i * cell x f i ^ 2 ≤ ∫ u, (a * cosh u - 1) * f u ^ 2 ∧
      Approx n x f (cell x f) (spread n x a * ∫ u, (a * cosh u - 1) * f u ^ 2) := by
  have W0 (u) : 0 ≤ a * cosh u - 1 := by nlinarith [one_le_cosh u]
  have W1 {s u : ℝ} (hs : 0 ≤ s) (hu : s ≤ u) : a * cosh s - 1 + (u - s) ^ 2 / 2 ≤ a * cosh u - 1 := by
    have := cosh_add s (u - s)
    --> this : cosh (s + (u - s)) = cosh s * cosh (u - s) + sinh s * sinh (u - s)
    rw [add_sub_cancel] at this
    --> this : cosh u = cosh s * cosh (u - s) + sinh s * sinh (u - s)
    have : cosh s + (u - s) ^ 2 / 2 ≤ cosh u := by
      nlinarith [mul_nonneg (sinh_nonneg_iff.2 hs) (sinh_nonneg_iff.2 (sub_nonneg.2 hu)), cosh_ge (u - s), one_le_cosh s, one_le_cosh (u - s)]
    nlinarith [sq_nonneg (u - s)]
  have sp := h.split hE fun u => by simp only [he, cosh_neg]
  --> sp : ∫ (u : ℝ), (a * cosh u - 1) * f u ^ 2 = 2 * ((∑ i ∈ Finset.range n, ∫ (u : ℝ) in x i..x (i + 1), (a * cosh u - 1) * f u ^ 2) + ∫ (u : ℝ) in Ioi (x n), (a * cosh u - 1) * f u ^ 2)
  constructor
  --> ⊢ ∑ i ∈ Finset.range n, stiffness x a i * cell x f i ^ 2 ≤ ∫ (u : ℝ), (a * cosh u - 1) * f u ^ 2
  · rw [sp, mul_add, Finset.mul_sum]
    --> ⊢ … ≤ (∑ i ∈ Finset.range n, 2 * ∫ (u : ℝ) in x i..x (i + 1), (a * cosh u - 1) * f u ^ 2) + 2 * ∫ (u : ℝ) in Ioi (x n), (a * cosh u - 1) * f u ^ 2
    refine le_add_of_le_of_nonneg (Finset.sum_le_sum fun i hi => ?_)
      (mul_nonneg zero_le_two (integral_nonneg fun u => mul_nonneg (W0 u) (sq_nonneg _)))
    --> i : ℕ;  hi : i ∈ Finset.range n
    --> ⊢ stiffness x a i * cell x f i ^ 2 ≤ 2 * ∫ (u : ℝ) in x i..x (i + 1), (a * cosh u - 1) * f u ^ 2
    obtain ⟨s0, s1⟩ := h.step i (Finset.mem_range.1 hi)
    --> s0 : 0 ≤ x i;  s1 : x i < x (i + 1)
    have s2 := sub_pos.2 s1
    --> s2 : 0 < x (i + 1) - x i
    obtain ⟨t, ht⟩ : ∃ t, ∫ u in x i..x (i + 1), f u = (x (i + 1) - x i) * t := ⟨_, (mul_div_cancel₀ _ s2.ne').symm⟩
    have := intervalIntegral.integral_mono_on s1.le (hf.const_mul (2 * (a * cosh (x i) - 1) * t)).intervalIntegrable
      (hE.intervalIntegrable.add (intervalIntegrable_const (c := (a * cosh (x i) - 1) * t ^ 2))) fun u hu => by
        --> u : ℝ;  hu : u ∈ Icc (x i) (x (i + 1))
        --> ⊢ 2 * (a * cosh (x i) - 1) * t * f u ≤ (a * cosh u - 1) * f u ^ 2 + (a * cosh (x i) - 1) * t ^ 2
        linarith [mul_le_mul_of_nonneg_right (W1 s0 hu.1) (sq_nonneg (f u)), mul_nonneg (W0 (x i)) (sq_nonneg (f u - t)), sq_nonneg ((u - x i) * f u)]
    --> this : ∫ (u : ℝ) in x i..x (i + 1), 2 * (a * cosh (x i) - 1) * t * f u ≤ ∫ (u : ℝ) in x i..x (i + 1), (a * cosh u - 1) * f u ^ 2 + (a * cosh (x i) - 1) * t ^ 2
    rw [intervalIntegral.integral_add hE.intervalIntegrable intervalIntegrable_const, intervalIntegral.integral_const_mul,
      intervalIntegral.integral_const, ht, smul_eq_mul] at this
    --> this : 2 * (a * cosh (x i) - 1) * t * ((x (i + 1) - x i) * t) ≤ (∫ (x : ℝ) in x i..x (i + 1), (a * cosh x - 1) * f x ^ 2) + (x (i + 1) - x i) * ((a * cosh (x i) - 1) * t ^ 2)
    rw [show stiffness x a i * cell x f i ^ 2 = 2 * (a * cosh (x i) - 1) * (x (i + 1) - x i) * t ^ 2 by rw [stiffness, cell, ht]; /-> ⊢ (a * cosh (x i) - 1) / (2 * (x (i + 1) - x i)) * (2 * ((x (i + 1) - x i) * t)) ^ 2 = … -/ field_simp]
    --> ⊢ 2 * (a * cosh (x i) - 1) * (x (i + 1) - x i) * t ^ 2 ≤ …
    linarith
  --> ⊢ Approx n x f (cell x f) (spread n x a * ∫ (u : ℝ), (a * cosh u - 1) * f u ^ 2)
  refine ⟨hf, fun ξ => ?_⟩
  --> ξ : ℝ
  --> ⊢ (hat f ξ - trig n x (cell x f) ξ) ^ 2 ≤ (1 + ξ ^ 2) * (spread n x a * ∫ (u : ℝ), (a * cosh u - 1) * f u ^ 2)
  suffices ∀ t, 0 ≤ (1 + ξ ^ 2) * spread n x a * (t * t) + -2 * (hat f ξ - trig n x (cell x f) ξ) * t + ∫ u, (a * cosh u - 1) * f u ^ 2 by
    --> this : ∀ (t : ℝ), 0 ≤ (1 + ξ ^ 2) * spread n x a * (t * t) + -2 * (hat f ξ - trig n x (cell x f) ξ) * t + ∫ (u : ℝ), (a * cosh u - 1) * f u ^ 2
    have := discrim_le_zero this
    --> this : discrim ((1 + ξ ^ 2) * spread n x a) (-2 * (hat f ξ - trig n x (cell x f) ξ)) (∫ (u : ℝ), (a * cosh u - 1) * f u ^ 2) ≤ 0
    unfold discrim at this; /-> this : … ^ 2 - 4 * ((1 + ξ ^ 2) * spread n x a) * ∫ (u : ℝ), (a * cosh u - 1) * f u ^ 2 ≤ 0 -/ linarith
  intro t
  --> t : ℝ
  have hc := integrable_cos hf ξ
  --> hc : Integrable (fun u => f u * cos (u * ξ)) volume
  have ie := ((integrableOn_exp_neg_Ioi (x n)).const_mul ((1 + ξ ^ 2) * 4)).const_mul (t ^ 2)
  --> ie : Integrable (fun x => t ^ 2 * ((1 + ξ ^ 2) * 4 * rexp (-x))) (volume.restrict (Ioi (x n)))
  have tail := setIntegral_mono_on (hc.const_mul (2 * t)).integrableOn (hE.integrableOn.integrable.fun_add ie) measurableSet_Ioi
    fun u (hu : x n < u) => young (W0 u) (by positivity) (by
      --> u : ℝ;  hu : x n < u  ⊢ cos (u * ξ) ^ 2 ≤ (1 + ξ ^ 2) * 4 * rexp (-u) * (a * cosh u - 1)
      have : exp u / 4 ≤ a * cosh u - 1 := by
        have := le_mul_of_one_le_left (cosh_pos u).le ha
        --> this : cosh u ≤ a * cosh u
        linarith [cosh_eq u, exp_pos (-u), add_one_le_exp u, h.last]
      calc _ ≤ (1 + 0) * 4 * exp (-u) * (exp u / 4) := (cos_sq_le_one _).trans_eq (by rw [exp_neg]; field_simp; /-> ⊢ 1 = 1 + 0 -/ simp)
        _ ≤ _ := by gcongr; positivity) _ _
  --> tail : ∫ (x : ℝ) in Ioi (x n), 2 * t * (f x * cos (x * ξ)) ≤ ∫ (x : ℝ) in Ioi (x n), (a * cosh x - 1) * f x ^ 2 + t ^ 2 * ((1 + ξ ^ 2) * 4 * rexp (-x))
  rw [integral_add hE.integrableOn ie, integral_const_mul, integral_const_mul, integral_const_mul, integral_exp_neg_Ioi] at tail
  --> tail : 2 * t * ∫ (a : ℝ) in Ioi (x n), f a * cos (a * ξ) ≤ (∫ (a_1 : ℝ) in Ioi (x n), (a * cosh a_1 - 1) * f a_1 ^ 2) + t ^ 2 * ((1 + ξ ^ 2) * 4 * rexp (-x n))
  have cells (i) (hi : i ∈ Finset.range n) : 4 * t * (∫ u in x i..x (i + 1), f u * cos (u * ξ)) - 2 * t * (cell x f i * cos (x i * ξ)) ≤
      2 * (∫ u in x i..x (i + 1), (a * cosh u - 1) * f u ^ 2) + t ^ 2 * (1 + ξ ^ 2) *
        (2 * (x (i + 1) - x i) * ((x (i + 1) - x i) ^ 2 / (a * cosh (x i) - 1 + (x (i + 1) - x i) ^ 2 / 2))) := by
    obtain ⟨s0, s1⟩ := h.step i (Finset.mem_range.1 hi)
    --> s0 : 0 ≤ x i;  s1 : x i < x (i + 1)
    have s2 := sub_pos.2 s1
    --> s2 : 0 < x (i + 1) - x i
    have w := W0 (x i)
    --> w : 0 ≤ a * cosh (x i) - 1
    have := intervalIntegral.integral_mono_on s1.le ((hc.sub' (hf.mul_const (cos (x i * ξ)))).const_mul (2 * t)).intervalIntegrable
      (hE.intervalIntegrable.add (intervalIntegrable_const (c := t ^ 2 * ((1 + ξ ^ 2) *
        ((x (i + 1) - x i) ^ 2 / (a * cosh (x i) - 1 + (x (i + 1) - x i) ^ 2 / 2)))))) fun u hu => by
      --> u : ℝ;  hu : u ∈ Icc (x i) (x (i + 1))
      --> ⊢ 2 * t * (f u * cos (u * ξ) - f u * cos (x i * ξ)) ≤ (a * cosh u - 1) * f u ^ 2 + t ^ 2 * ((1 + ξ ^ 2) * …)
      rw [← mul_sub]
      --> ⊢ 2 * t * (f u * (cos (u * ξ) - cos (x i * ξ))) ≤ …
      refine young (W0 u) (by positivity) ((sq_le_sq.2 (abs_cos_sub_cos_le _ _)).trans ?_) _ _
      --> ⊢ (u * ξ - x i * ξ) ^ 2 ≤ (1 + ξ ^ 2) * … * (a * cosh u - 1)
      rw [← sub_mul, mul_pow, mul_comm, mul_assoc]
      --> ⊢ ξ ^ 2 * (u - x i) ^ 2 ≤ (1 + ξ ^ 2) * ((x (i + 1) - x i) ^ 2 / … * (a * cosh u - 1))
      refine mul_le_mul (by linarith) ?_ (by positivity) (by positivity)
      --> ⊢ (u - x i) ^ 2 ≤ (x (i + 1) - x i) ^ 2 / (a * cosh (x i) - 1 + (x (i + 1) - x i) ^ 2 / 2) * (a * cosh u - 1)
      have : (u - x i) ^ 2 ≤ (x (i + 1) - x i) ^ 2 := by gcongr; /-> ⊢ 0 ≤ u - x i -/ exacts [sub_nonneg.2 hu.1, hu.2]
      rw [div_mul_eq_mul_div, le_div_iff₀ (by positivity)]
      --> ⊢ (u - x i) ^ 2 * (a * cosh (x i) - 1 + (x (i + 1) - x i) ^ 2 / 2) ≤ (x (i + 1) - x i) ^ 2 * (a * cosh u - 1)
      linarith [mul_le_mul_of_nonneg_left this w, mul_le_mul_of_nonneg_left (W1 s0 hu.1) (sq_nonneg (x (i + 1) - x i))]
    --> this : ∫ (u : ℝ) in x i..x (i + 1), 2 * t * (f u * cos (u * ξ) - f u * cos (x i * ξ)) ≤ ∫ (u : ℝ) in x i..x (i + 1), (a * cosh u - 1) * f u ^ 2 + t ^ 2 * ((1 + ξ ^ 2) * ((x (i + 1) - x i) ^ 2 / (a * cosh (x i) - 1 + (x (i + 1) - x i) ^ 2 / 2)))
    rw [intervalIntegral.integral_add hE.intervalIntegrable intervalIntegrable_const, intervalIntegral.integral_const_mul,
      intervalIntegral.integral_const, intervalIntegral.integral_sub hc.intervalIntegrable (hf.mul_const _).intervalIntegrable,
      intervalIntegral.integral_mul_const, smul_eq_mul] at this
    --> this : 2 * t * ((∫ (x : ℝ) in x i..x (i + 1), f x * cos (x * ξ)) - (∫ (x : ℝ) in x i..x (i + 1), f x) * cos (x i * ξ)) ≤ (∫ (x : ℝ) in x i..x (i + 1), (a * cosh x - 1) * f x ^ 2) + (x (i + 1) - x i) * (t ^ 2 * …)
    unfold cell; /-> ⊢ … - 2 * t * ((2 * ∫ (u : ℝ) in x i..x (i + 1), f u) * cos (x i * ξ)) ≤ … -/ linarith
  have := Finset.sum_le_sum cells
  --> this : ∑ i ∈ Finset.range n, ((4 * t * ∫ (u : ℝ) in x i..x (i + 1), f u * cos (u * ξ)) - 2 * t * (cell x f i * cos (x i * ξ))) ≤ ∑ i ∈ Finset.range n, ((2 * ∫ (u : ℝ) in x i..x (i + 1), (a * cosh u - 1) * f u ^ 2) + t ^ 2 * (1 + ξ ^ 2) * (2 * (x (i + 1) - x i) * ((x (i + 1) - x i) ^ 2 / (a * cosh (x i) - 1 + (x (i + 1) - x i) ^ 2 / 2))))
  simp only [Finset.sum_sub_distrib, Finset.sum_add_distrib, ← Finset.mul_sum] at this
  --> this : (4 * t * ∑ i ∈ Finset.range n, …) - 2 * t * ∑ i ∈ Finset.range n, cell x f i * cos (x i * ξ) ≤ (2 * ∑ i ∈ Finset.range n, …) + t ^ 2 * (1 + ξ ^ 2) * ∑ i ∈ Finset.range n, 2 * (x (i + 1) - x i) * …
  rw [sp, hat, h.split hc fun u => by simp [he], trig, spread]
  linarith

lemma Nice.integrable_div_cosh (hf : Nice volume f) : Integrable fun u => f u / cosh u := by
  obtain ⟨C, hC⟩ := hf.bdd
  --> C : ℝ;  hC : ∀ (x : ℝ), |f x| ≤ C
  refine ((integrable_exp_neg_abs one_pos).const_mul (2 * C)).mono' hf.div_cosh.meas.aestronglyMeasurable (.of_forall fun u => ?_)
  --> u : ℝ  ⊢ ‖f u / cosh u‖ ≤ 2 * C * rexp (-1 * |u|)
  rw [norm_div, Real.norm_of_nonneg (cosh_pos u).le]
  --> ⊢ ‖f u‖ / cosh u ≤ 2 * C * rexp (-1 * |u|)
  refine (div_le_div₀ (d := exp |u| / 2) ((abs_nonneg _).trans (hC u)) (hC u) (by positivity) ?_).trans_eq ?_
  --> ⊢ rexp |u| / 2 ≤ cosh u
  · rw [← cosh_abs, cosh_eq]; /-> ⊢ rexp |u| / 2 ≤ (rexp |u| + rexp (-|u|)) / 2 -/ linarith [exp_pos (-|u|)]
  --> ⊢ C / (rexp |u| / 2) = 2 * C * rexp (-1 * |u|)
  · rw [neg_one_mul, exp_neg]; /-> ⊢ C / (rexp |u| / 2) = 2 * C * (rexp |u|)⁻¹ -/ field_simp

/-- The charge that an attractive line with coupling `-1 / a` carries. -/
def induced (a ω : ℝ) (Ξ : ℂ → ℝ) : ℝ → ℝ := fun u => 1 / a * (tr ω Ξ u / cosh u)

variable {Ξ Ψ : ℂ → ℝ} {a b σ : ℝ}

lemma Nice.induced (hn : Nice mu Ξ) (a ω : ℝ) : Nice volume (induced a ω Ξ) := (hn.tr ω).div_cosh.smul _

lemma Sym.induced (hs : Sym Ξ) (a ω u : ℝ) : induced a ω Ξ (-u) = induced a ω Ξ u := by
  simp only [Trion.induced, hs.tr_even, cosh_neg]

lemma cell_induced (hn : Nice mu Ξ) (hn' : Nice mu Ψ) (a ω c : ℝ) (i : ℕ) :
    cell x (induced a ω fun ξ => Ξ ξ + c * Ψ ξ) i = cell x (induced a ω Ξ) i + c * cell x (induced a ω Ψ) i := by
  simp only [cell, induced, tr_add hn (hn'.smul c), tr_smul, add_div, mul_div_assoc, intervalIntegral.integral_const_mul]
  --> ⊢ 2 * (1 / a * ∫ (x : ℝ) in x i..x (i + 1), tr ω Ξ x / cosh x + c * (tr ω Ψ x / cosh x)) = 2 * (1 / a * ∫ (x : ℝ) in x i..x (i + 1), tr ω Ξ x / cosh x) + c * (2 * (1 / a * ∫ (x : ℝ) in x i..x (i + 1), tr ω Ψ x / cosh x))
  rw [intervalIntegral.integral_add (hn.tr ω).integrable_div_cosh.intervalIntegrable
    ((hn'.tr ω).integrable_div_cosh.const_mul c).intervalIntegrable, intervalIntegral.integral_const_mul]
  --> ⊢ 2 * (1 / a * ((∫ (x : ℝ) in x i..x (i + 1), tr ω Ξ x / cosh x) + c * …)) = 2 * (1 / a * ∫ (x : ℝ) in x i..x (i + 1), tr ω Ξ x / cosh x) + c * (2 * (1 / a * ∫ (x : ℝ) in x i..x (i + 1), tr ω Ψ x / cosh x))
  ring

lemma Mesh.attractive (h : Mesh n x) (ha : 1 ≤ a) (hn : Nice mu Ξ) (hs : Sym Ξ) (ω : ℝ) : ∃ E,
    E = 2 * dot volume (induced a ω Ξ) (tr ω Ξ) - dot volume (induced a ω Ξ) (induced a ω Ξ) - 1 / a * pot ω Ξ Ξ ∧
    ∑ i ∈ Finset.range n, stiffness x a i * cell x (induced a ω Ξ) i ^ 2 ≤ E ∧
      Approx n x (induced a ω Ξ) (cell x (induced a ω Ξ)) (spread n x a * E) := by
  have hf := hn.induced a ω
  --> hf : Nice volume (induced a ω Ξ)
  have e (u) : (a * cosh u - 1) * induced a ω Ξ u ^ 2 = induced a ω Ξ u * tr ω Ξ u - induced a ω Ξ u * induced a ω Ξ u := by
    have := cosh_pos u; unfold induced; /-> this : 0 < cosh u  ⊢ (a * cosh u - 1) * (1 / a * (tr ω Ξ u / cosh u)) ^ 2 = 1 / a * (tr ω Ξ u / cosh u) * tr ω Ξ u - 1 / a * (tr ω Ξ u / cosh u) * (1 / a * (tr ω Ξ u / cosh u)) -/ field_simp
  refine ⟨_, ?_, h.approx (f := induced a ω Ξ) ha ((hn.tr ω).integrable_div_cosh.const_mul _) (hs.induced a ω) ?_⟩ <;> simp only [e]
  --> ⊢ ∫ (u : ℝ), induced a ω Ξ u * tr ω Ξ u - induced a ω Ξ u * induced a ω Ξ u = …
  · have : dot volume (induced a ω Ξ) (tr ω Ξ) = 1 / a * pot ω Ξ Ξ := dot_smul _
    rw [integral_sub (hf.mul (hn.tr ω)) (hf.mul hf), ← this]; unfold dot; /-> ⊢ (∫ (a_1 : ℝ), induced a ω Ξ a_1 * tr ω Ξ a_1) - ∫ (a_1 : ℝ), induced a ω Ξ a_1 * induced a ω Ξ a_1 = ((2 * ∫ (x : ℝ), induced a ω Ξ x * tr ω Ξ x) - ∫ (x : ℝ), induced a ω Ξ x * induced a ω Ξ x) - ∫ (x : ℝ), induced a ω Ξ x * tr ω Ξ x -/ ring
  --> ⊢ Integrable (fun u => induced a ω Ξ u * tr ω Ξ u - induced a ω Ξ u * induced a ω Ξ u) volume
  · exact (hf.mul (hn.tr ω)).sub (hf.mul hf)

/-- The Birman–Schwinger inequality, with the electron-hole lines reduced to their cells. -/
lemma Mesh.reduce (h : Mesh n x) (ha : 1 ≤ a) (hσ : σ ∈ Ioo 0 (π / 4)) (hn : Nice mu Ξ) (hs : Sym Ξ) {r p q τ c e : ℝ}
    (hr : 0 < r) (hp : 0 < p) (hq : 0 < q) (hτ : 0 < τ) (c0 : 0 ≤ c)
    (hc : c = 2 - 2 * spread n x a * ((1 / r + 1) * moment (π / 2 - 2 * σ) + (1 / q + τ) * moment σ))
    (hg : Nice volume g) (he : ∀ u, g (-u) = g u) (hG : Approx n x g G e) (hF : F = cell x (induced a σ Ξ)) :
    c * ∑ i ∈ Finset.range n, stiffness x a i * F i ^ 2 - 2 * (1 + r) * disc n x (π / 2 - 2 * σ) F F - 2 * p * disc n x σ F F
      - 4 * disc n x σ F G - 2 * q * disc n x σ G G - 2 * e * (1 / p + 1 / τ) * moment σ
      + 2 * dot volume g (tr (π / 2) Ξ) - dot volume g g ≤ form σ (-(1 / a)) 0 Ξ Ξ := by
  obtain ⟨E, e1, e2, e3⟩ := h.attractive ha hn hs σ
  --> E : ℝ
  --> e1 : E = 2 * dot volume (induced a σ Ξ) (tr σ Ξ) - dot volume (induced a σ Ξ) (induced a σ Ξ) - 1 / a * pot σ Ξ Ξ
  --> e2 : ∑ i ∈ Finset.range n, stiffness x a i * cell x (induced a σ Ξ) i ^ 2 ≤ E
  --> e3 : Approx n x (induced a σ Ξ) (cell x (induced a σ Ξ)) (spread n x a * E)
  have bs := birman_schwinger (hn.induced a σ) hg (hs.induced a σ) he hσ hn hs
  --> bs : 4 * dot volume (induced a σ Ξ) (tr σ Ξ) + 2 * dot volume g (tr (π / 2) Ξ) - 2 * dot volume (induced a σ Ξ) (induced a σ Ξ) - dot volume g g - 2 * dot volume (induced a σ Ξ) (Kop (cos (π / 2 - 2 * σ)) (induced a σ Ξ)) - 4 * dot volume (induced a σ Ξ) (Kop (cos σ) g) ≤ dot mu Ξ Ξ
  obtain ⟨s0, s1⟩ := hσ
  --> s0 : 0 < σ;  s1 : σ < π / 4
  have b1 := e3.bilinear e3 (y := π / 2 - 2 * σ) ⟨by linarith, by linarith⟩ hr hr one_pos
  --> b1 : 2 * dot volume (induced a σ Ξ) (Kop (cos (π / 2 - 2 * σ)) (induced a σ Ξ)) ≤ 2 * disc n x (π / 2 - 2 * σ) (cell x (induced a σ Ξ)) (cell x (induced a σ Ξ)) + r * disc n x (π / 2 - 2 * σ) (cell x (induced a σ Ξ)) (cell x (induced a σ Ξ)) + r * disc n x (π / 2 - 2 * σ) (cell x (induced a σ Ξ)) (cell x (induced a σ Ξ)) + ((1 / r + 1) * (spread n x a * E) + (1 / r + 1 / 1) * (spread n x a * E)) * moment (π / 2 - 2 * σ)
  have b2 := e3.bilinear hG (y := σ) ⟨by linarith, by linarith⟩ hp hq hτ
  --> b2 : 2 * dot volume (induced a σ Ξ) (Kop (cos σ) g) ≤ 2 * disc n x σ (cell x (induced a σ Ξ)) G + p * disc n x σ (cell x (induced a σ Ξ)) (cell x (induced a σ Ξ)) + q * disc n x σ G G + ((1 / q + τ) * (spread n x a * E) + (1 / p + 1 / τ) * e) * moment σ
  have := mul_le_mul_of_nonneg_left e2 c0
  --> this : c * ∑ i ∈ Finset.range n, stiffness x a i * cell x (induced a σ Ξ) i ^ 2 ≤ c * E
  rw [form, show pot (-σ) Ξ Ξ = pot σ Ξ Ξ by simp only [pot, hs.tr_neg]]
  --> ⊢ … ≤ dot mu Ξ Ξ + -(1 / a) * (pot σ Ξ Ξ + pot σ Ξ Ξ) + 0 * pot (π / 2) Ξ Ξ
  subst hF hc; /-> c0 : 0 ≤ 2 - 2 * spread n x a * ((1 / r + 1) * moment (π / 2 - 2 * σ) + (1 / q + τ) * moment σ);  this : (2 - 2 * spread n x a * ((1 / r + 1) * moment (π / 2 - 2 * σ) + (1 / q + τ) * moment σ)) * … ≤ (2 - 2 * spread n x a * ((1 / r + 1) * moment (π / 2 - 2 * σ) + (1 / q + τ) * moment σ)) * E  ⊢ (long) -/ linarith

/-- A matrix is below a diagonal one if it is close to a matrix of low rank that is. -/
lemma low_rank {N K : ℕ} {D s : ℕ → ℝ} {A U : ℕ → ℕ → ℝ} {ρ : ℝ} (hD : ∀ i < N, 0 < D i) (h0 : 0 < ρ) (h1 : ρ ≤ 1)
    (hs : ∀ k < K, s k ≤ 1)
    (hU : ∀ y : ℕ → ℝ, 0 ≤ ∑ k ∈ Finset.range K, ∑ l ∈ Finset.range K,
      y k * ((if k = l then ρ else 0) - ∑ i ∈ Finset.range N, U i k * U i l * (1 / D i)) * y l)
    (hR : ∑ i ∈ Finset.range N, 1 / D i * ∑ j ∈ Finset.range N,
      (A i j - ∑ k ∈ Finset.range K, s k * U i k * U j k) ^ 2 * (1 / D j) ≤ (1 - ρ) ^ 2) (X : ℕ → ℝ) :
    ∑ i ∈ Finset.range N, ∑ j ∈ Finset.range N, X i * X j * A i j ≤ ∑ i ∈ Finset.range N, D i * X i ^ 2 := by
  have hD' {i} (hi : i ∈ Finset.range N) := hD i (Finset.mem_range.1 hi)
  --> hD' : ∀ {i : ℕ}, i ∈ Finset.range N → 0 < D i
  set Y : ℕ → ℝ := fun k => ∑ i ∈ Finset.range N, X i * U i k with hY
  set E := ∑ i ∈ Finset.range N, D i * X i ^ 2 with hE
  --> ⊢ ∑ i ∈ Finset.range N, ∑ j ∈ Finset.range N, X i * X j * A i j ≤ E
  have E0 : 0 ≤ E := Finset.sum_nonneg fun i hi => by have := hD' hi; /-> i : ℕ;  hi : i ∈ Finset.range N;  this : 0 < D i  ⊢ 0 ≤ D i * X i ^ 2 -/ positivity
  have a : ∑ k ∈ Finset.range K, Y k ^ 2 ≤ ρ * E := by
    have p := hU Y
    have q : 0 ≤ ∑ i ∈ Finset.range N, (ρ ^ 2 * (D i * X i ^ 2) - 2 * ρ * ∑ k ∈ Finset.range K, Y k * (X i * U i k) +
        ∑ k ∈ Finset.range K, ∑ l ∈ Finset.range K, Y k * (U i k * U i l * (1 / D i)) * Y l) := Finset.sum_nonneg fun i hi => by
      --> i : ℕ;  hi : i ∈ Finset.range N
      --> ⊢ 0 ≤ ρ ^ 2 * (D i * X i ^ 2) - 2 * ρ * ∑ k ∈ Finset.range K, Y k * (X i * U i k) + ∑ k ∈ Finset.range K, ∑ l ∈ Finset.range K, Y k * (U i k * U i l * (1 / D i)) * Y l
      have := hD' hi
      --> this : 0 < D i
      have e1 : ∑ k ∈ Finset.range K, ∑ l ∈ Finset.range K, Y k * (U i k * U i l * (1 / D i)) * Y l =
          (∑ k ∈ Finset.range K, Y k * U i k) ^ 2 / D i := by
        simp only [sq, Finset.sum_mul_sum, Finset.sum_div]; congr 1; ext k; congr 1; ext l; /-> k l : ℕ  ⊢ Y k * (U i k * U i l * (1 / D i)) * Y l = Y k * U i k * (Y l * U i l) / D i -/ ring
      simp only [e1, mul_left_comm (Y _) (X i), ← Finset.mul_sum]
      --> ⊢ 0 ≤ ρ ^ 2 * (D i * X i ^ 2) - 2 * ρ * (X i * ∑ i_1 ∈ Finset.range K, Y i_1 * U i i_1) + (∑ k ∈ Finset.range K, Y k * U i k) ^ 2 / D i
      exact le_of_le_of_eq (show 0 ≤ (ρ * D i * X i - ∑ k ∈ Finset.range K, Y k * U i k) ^ 2 / D i by positivity) (by field_simp; /-> ⊢ (ρ * D i * X i - ∑ x ∈ Finset.range K, Y x * U i x) ^ 2 = ρ * D i * X i * (ρ * D i * X i - (∑ x ∈ Finset.range K, Y x * U i x) * 2) + (∑ x ∈ Finset.range K, Y x * U i x) ^ 2 -/ ring)
    simp only [Finset.sum_add_distrib, Finset.sum_sub_distrib, ← Finset.mul_sum, Finset.sum_comm (s := Finset.range N) (t := Finset.range K),
      ← Finset.sum_mul, show ∀ k, ∑ i ∈ Finset.range N, X i * U i k = Y k from fun _ => rfl, ← sq, ← hE] at q
    --> q : 0 ≤ ρ ^ 2 * E - 2 * ρ * ∑ x ∈ Finset.range K, Y x ^ 2 + ∑ x ∈ Finset.range K, ∑ x_1 ∈ Finset.range K, (Y x * ∑ i ∈ Finset.range N, U i x * U i x_1 * (1 / D i)) * Y x_1
    have e : ∑ k ∈ Finset.range K, ∑ l ∈ Finset.range K, Y k * (if k = l then ρ else 0) * Y l = ρ * ∑ k ∈ Finset.range K, Y k ^ 2 := by
      rw [Finset.mul_sum]; refine Finset.sum_congr rfl fun k hk => ?_
      --> k : ℕ;  hk : k ∈ Finset.range K
      --> ⊢ ∑ l ∈ Finset.range K, (Y k * if k = l then ρ else 0) * Y l = ρ * Y k ^ 2
      simp only [mul_ite, ite_mul, mul_zero, zero_mul, Finset.sum_ite_eq, hk, if_true]; /-> ⊢ Y k * ρ * Y k = ρ * Y k ^ 2 -/ ring
    simp only [mul_sub, sub_mul, Finset.sum_sub_distrib, e] at p
    --> p : 0 ≤ ρ * ∑ k ∈ Finset.range K, Y k ^ 2 - ∑ x ∈ Finset.range K, ∑ x_1 ∈ Finset.range K, (Y x * ∑ i ∈ Finset.range N, U i x * U i x_1 * (1 / D i)) * Y x_1
    exact le_of_mul_le_mul_left (by linarith) h0
  have b : ∑ i ∈ Finset.range N, ∑ j ∈ Finset.range N, X i * X j * (A i j - ∑ k ∈ Finset.range K, s k * U i k * U j k) ≤ (1 - ρ) * E := by
    refine le_of_sq_le_sq ?_ (mul_nonneg (sub_nonneg.2 h1) E0)
    --> ⊢ (∑ i ∈ Finset.range N, …) ^ 2 ≤ ((1 - ρ) * E) ^ 2
    rw [mul_pow]
    --> ⊢ … ≤ (1 - ρ) ^ 2 * E ^ 2
    refine le_trans ?_ (mul_le_mul_of_nonneg_right hR (sq_nonneg E))
    --> ⊢ … ≤ (∑ i ∈ Finset.range N, 1 / D i * ∑ j ∈ Finset.range N, (A i j - ∑ k ∈ Finset.range K, s k * U i k * U j k) ^ 2 * (1 / D j)) * E ^ 2
    rw [sq E, hE, Finset.sum_mul_sum _ _ (fun i => D i * X i ^ 2)]
    --> ⊢ … ≤ … * ∑ i ∈ Finset.range N, ∑ j ∈ Finset.range N, D i * X i ^ 2 * (D j * X j ^ 2)
    simp only [Finset.mul_sum _ _ (1 / D _)]
    --> ⊢ … ≤ (∑ x ∈ Finset.range N, ∑ i ∈ Finset.range N, 1 / D x * ((A x i - ∑ k ∈ Finset.range K, s k * U x k * U i k) ^ 2 * (1 / D i))) * …
    rw [← Finset.sum_product', ← Finset.sum_product', ← Finset.sum_product']
    --> ⊢ (∑ x ∈ Finset.range N ×ˢ Finset.range N, X x.1 * X x.2 * (A x.1 x.2 - ∑ k ∈ Finset.range K, s k * U x.1 k * U x.2 k)) ^ 2 ≤ (∑ x ∈ Finset.range N ×ˢ Finset.range N, 1 / D x.1 * ((A x.1 x.2 - ∑ k ∈ Finset.range K, s k * U x.1 k * U x.2 k) ^ 2 * (1 / D x.2))) * ∑ x ∈ Finset.range N ×ˢ Finset.range N, D x.1 * X x.1 ^ 2 * (D x.2 * X x.2 ^ 2)
    refine Finset.sum_sq_le_sum_mul_sum_of_sq_le_mul _ ?_ ?_ ?_ <;> intro p hp <;>
      have := hD' (Finset.mem_product.1 hp).1 <;> have := hD' (Finset.mem_product.1 hp).2
    --> p : ℕ × ℕ;  hp : p ∈ Finset.range N ×ˢ Finset.range N;  this✝ : 0 < D p.1;  this : 0 < D p.2
    --> ⊢ 0 ≤ 1 / D p.1 * ((A p.1 p.2 - ∑ k ∈ Finset.range K, s k * U p.1 k * U p.2 k) ^ 2 * (1 / D p.2))
    · positivity
    --> p : ℕ × ℕ;  hp : p ∈ Finset.range N ×ˢ Finset.range N;  this✝ : 0 < D p.1;  this : 0 < D p.2
    --> ⊢ 0 ≤ D p.1 * X p.1 ^ 2 * (D p.2 * X p.2 ^ 2)
    · positivity
    --> p : ℕ × ℕ;  hp : p ∈ Finset.range N ×ˢ Finset.range N;  this✝ : 0 < D p.1;  this : 0 < D p.2
    --> ⊢ (X p.1 * X p.2 * (A p.1 p.2 - ∑ k ∈ Finset.range K, s k * U p.1 k * U p.2 k)) ^ 2 ≤ 1 / D p.1 * ((A p.1 p.2 - ∑ k ∈ Finset.range K, s k * U p.1 k * U p.2 k) ^ 2 * (1 / D p.2)) * (D p.1 * X p.1 ^ 2 * (D p.2 * X p.2 ^ 2))
    · exact le_of_eq (by field_simp)
  have c : ∑ i ∈ Finset.range N, ∑ j ∈ Finset.range N, X i * X j * ∑ k ∈ Finset.range K, s k * U i k * U j k ≤ ∑ k ∈ Finset.range K, Y k ^ 2 := by
    simp only [Finset.mul_sum, Finset.sum_comm (s := Finset.range N) (t := Finset.range K)]
    --> ⊢ ∑ y ∈ Finset.range K, ∑ x ∈ Finset.range N, ∑ x_1 ∈ Finset.range N, X x * X x_1 * (s y * U x y * U x_1 y) ≤ ∑ k ∈ Finset.range K, Y k ^ 2
    refine Finset.sum_le_sum fun k hk => le_of_eq_of_le ?_ (mul_le_of_le_one_left (sq_nonneg _) (hs k (Finset.mem_range.1 hk)))
    --> k : ℕ;  hk : k ∈ Finset.range K
    --> ⊢ ∑ x ∈ Finset.range N, ∑ x_1 ∈ Finset.range N, X x * X x_1 * (s k * U x k * U x_1 k) = s k * Y k ^ 2
    rw [sq, hY, Finset.sum_mul_sum]; simp only [Finset.mul_sum]; congr 1; ext i; congr 1; ext j; /-> i j : ℕ  ⊢ X i * X j * (s k * U i k * U j k) = s k * (X i * U i k * (X j * U j k)) -/ ring
  simp only [mul_sub, Finset.sum_sub_distrib] at b
  --> b : ∑ x ∈ Finset.range N, ∑ x_1 ∈ Finset.range N, X x * X x_1 * A x x_1 - ∑ x ∈ Finset.range N, ∑ x_1 ∈ Finset.range N, X x * X x_1 * ∑ k ∈ Finset.range K, s k * U x k * U x_1 k ≤ (1 - ρ) * E
  linarith

lemma unboost {N : ℕ} {D B X : ℕ → ℝ} {A : ℕ → ℕ → ℝ}
    (h : ∑ i ∈ Finset.range N, ∑ j ∈ Finset.range N, X i * X j * (A i j + if i = j then B i else 0) ≤
      ∑ i ∈ Finset.range N, (D i + B i) * X i ^ 2) :
    ∑ i ∈ Finset.range N, ∑ j ∈ Finset.range N, X i * X j * A i j ≤ ∑ i ∈ Finset.range N, D i * X i ^ 2 := by
  have e : ∑ i ∈ Finset.range N, ∑ j ∈ Finset.range N, X i * X j * (if i = j then B i else 0) = ∑ i ∈ Finset.range N, B i * X i ^ 2 :=
    Finset.sum_congr rfl fun i hi => by simp only [mul_ite, mul_zero, Finset.sum_ite_eq, hi, if_true]; /-> i : ℕ;  hi : i ∈ Finset.range N  ⊢ X i * X i * B i = B i * X i ^ 2 -/ ring
  simp only [mul_add, add_mul, Finset.sum_add_distrib, e] at h
  --> h : ∑ x ∈ Finset.range N, ∑ x_1 ∈ Finset.range N, X x * X x_1 * A x x_1 + ∑ i ∈ Finset.range N, B i * X i ^ 2 ≤ ∑ x ∈ Finset.range N, D x * X x ^ 2 + ∑ i ∈ Finset.range N, B i * X i ^ 2
  linarith

/-- The matrix of the cells of both channels, less the excluded direction `v`. -/
def twoChannels (n : ℕ) (K1 K0 : ℕ → ℕ → ℝ) (r p q : ℝ) (v : ℕ → ℝ) (i j : ℕ) : ℝ :=
  (if i < n then if j < n then 2 * (1 + r) * K1 i j + 2 * p * K0 i j else 2 * K0 i (j - n)
    else if j < n then 2 * K0 j (i - n) else 2 * q * K0 (i - n) (j - n)) - v i * v j

theorem Mesh.gap (h : Mesh n x) (ha : 1 ≤ a) (hb : 1 ≤ b) (hσ : σ ∈ Ioo 0 (π / 4)) {r p q τ c d : ℝ}
    (hr : 0 < r) (hp : 0 < p) (hq : 0 < q) (hτ : 0 < τ) (c0 : 0 ≤ c) (d0 : 0 ≤ d)
    (hc : c = 2 - 2 * spread n x a * ((1 / r + 1) * moment (π / 2 - 2 * σ) + (1 / q + τ) * moment σ))
    (hd : d = 1 - 2 * spread n x b * (1 / p + 1 / τ) * moment σ) (v : ℕ → ℝ)
    (hpsd : ∀ X : ℕ → ℝ, ∑ i ∈ Finset.range (n + n), ∑ j ∈ Finset.range (n + n), X i * X j *
      twoChannels n (fun i j => ker2 (cos (π / 2 - 2 * σ)) (x i) (x j)) (fun i j => ker2 (cos σ) (x i) (x j)) r p q v i j ≤
        ∑ i ∈ Finset.range (n + n), (if i < n then c * stiffness x a i else d * stiffness x b (i - n)) * X i ^ 2) :
    Gap σ (-(1 / a)) (-(1 / b)) ∧ ((∀ i < n + n, v i = 0) → Positive σ (-(1 / a)) (-(1 / b))) := by
  set X : (ℂ → ℝ) → ℕ → ℝ := fun Ξ i => if i < n then cell x (induced a σ Ξ) i else cell x (induced b (π / 2) Ξ) (i - n) with hX
  suffices key : ∀ Ξ, Nice mu Ξ → Sym Ξ → ∑ i ∈ Finset.range (n + n), X Ξ i * v i = 0 → 0 ≤ form σ (-(1 / a)) (-(1 / b)) Ξ Ξ by
    --> key : ∀ (Ξ : ℂ → ℝ), Nice mu Ξ → Sym Ξ → ∑ i ∈ Finset.range (n + n), X Ξ i * v i = 0 → 0 ≤ form σ (-(1 / a)) (-(1 / b)) Ξ Ξ
    refine ⟨⟨_, fun Ξ Ψ k hn hn' => ?_, key⟩, fun hv Ξ hn hs => key Ξ hn hs (Finset.sum_eq_zero fun i hi => by simp [hv i (Finset.mem_range.1 hi)])⟩
    --> Ξ Ψ : ℂ → ℝ;  k : ℝ;  hn : Nice mu Ξ;  hn' : Nice mu Ψ
    --> ⊢ ∑ i ∈ Finset.range (n + n), X (fun ξ => Ξ ξ + k * Ψ ξ) i * v i = ∑ i ∈ Finset.range (n + n), X Ξ i * v i + k * ∑ i ∈ Finset.range (n + n), X Ψ i * v i
    simp only [hX, cell_induced hn hn', Finset.mul_sum, ← Finset.sum_add_distrib]; congr 1; ext i; /-> i : ℕ  ⊢ (if i < n then cell x (induced a σ Ξ) i + k * cell x (induced a σ Ψ) i else cell x (induced b (π / 2) Ξ) (i - n) + k * cell x (induced b (π / 2) Ψ) (i - n)) * v i = (if i < n then cell x (induced a σ Ξ) i else cell x (induced b (π / 2) Ξ) (i - n)) * v i + k * ((if i < n then cell x (induced a σ Ψ) i else cell x (induced b (π / 2) Ψ) (i - n)) * v i) -/ split_ifs <;> ring
  intro Ξ hn hs hl
  --> Ξ : ℂ → ℝ;  hn : Nice mu Ξ;  hs : Sym Ξ;  hl : ∑ i ∈ Finset.range (n + n), X Ξ i * v i = 0
  obtain ⟨E, e1, e2, e3⟩ := h.attractive hb hn hs (π / 2)
  --> E : ℝ
  --> e1 : E = 2 * dot volume (induced b (π / 2) Ξ) (tr (π / 2) Ξ) - dot volume (induced b (π / 2) Ξ) (induced b (π / 2) Ξ) - 1 / b * pot (π / 2) Ξ Ξ
  --> e2 : ∑ i ∈ Finset.range n, stiffness x b i * cell x (induced b (π / 2) Ξ) i ^ 2 ≤ E
  --> e3 : Approx n x (induced b (π / 2) Ξ) (cell x (induced b (π / 2) Ξ)) (spread n x b * E)
  have h1 := h.reduce ha hσ hn hs hr hp hq hτ c0 hc (hn.induced b _) (hs.induced b _) e3 rfl
  have h2 := hpsd (X Ξ)
  --> h2 : ∑ i ∈ Finset.range (n + n), ∑ j ∈ Finset.range (n + n), X Ξ i * X Ξ j * twoChannels n (fun i j => ker2 (cos (π / 2 - 2 * σ)) (x i) (x j)) (fun i j => ker2 (cos σ) (x i) (x j)) r p q v i j ≤ ∑ i ∈ Finset.range (n + n), (if i < n then c * stiffness x a i else d * stiffness x b (i - n)) * X Ξ i ^ 2
  have h3 := mul_le_mul_of_nonneg_left e2 d0
  --> h3 : d * ∑ i ∈ Finset.range n, stiffness x b i * cell x (induced b (π / 2) Ξ) i ^ 2 ≤ d * E
  simp only [twoChannels, mul_sub, Finset.sum_sub_distrib, mul_mul_mul_comm _ _ (v _) (v _), ← Finset.sum_mul_sum, hl] at h2
  --> h2 : (∑ x_1 ∈ Finset.range (n + n), ∑ x_2 ∈ Finset.range (n + n), X Ξ x_1 * X Ξ x_2 * if x_1 < n then if x_2 < n then 2 * (1 + r) * ker2 (cos (π / 2 - 2 * σ)) (x x_1) (x x_2) + 2 * p * ker2 (cos σ) (x x_1) (x x_2) else 2 * ker2 (cos σ) (x x_1) (x (x_2 - n)) else if x_2 < n then 2 * ker2 (cos σ) (x x_2) (x (x_1 - n)) else 2 * q * ker2 (cos σ) (x (x_1 - n)) (x (x_2 - n))) - 0 * 0 ≤ …
  simp only [Finset.sum_range_add] at h2
  simp only [Finset.sum_range, hX, Fin.is_lt, if_true, add_lt_iff_neg_left, Nat.not_lt_zero, if_false, Nat.add_sub_cancel_left,
    mul_add (cell x _ _ * cell x _ _), Finset.sum_add_distrib, mul_left_comm (cell x _ _ * cell x _ _), mul_assoc c, mul_assoc d, ← Finset.mul_sum] at h2
  rw [Finset.sum_comm (f := fun i j : Fin n => cell x (induced b (π / 2) Ξ) i * cell x (induced a σ Ξ) j * _)] at h2
  simp only [mul_comm (cell x (induced b (π / 2) Ξ) _) (cell x (induced a σ Ξ) _)] at h2
  simp only [disc, Finset.sum_range] at h1 h3
  --> h3 : d * ∑ i, stiffness x b ↑i * cell x (induced b (π / 2) Ξ) ↑i ^ 2 ≤ d * E
  unfold form at *; subst hd; linarith

end Trion
end

/-! ## The algebra of the fast evaluation: common denominators, Taylor shifts and Horner's rule -/
noncomputable section
namespace Trion
open Finset
open Complex (I)

def evalAt (m : ℕ) (a : ℕ → ℝ) (s : ℂ) : ℂ := ∑ n ∈ range (m + 1), a n * s ^ n

lemma common_denominator {m : ℕ} {c Y : ℕ → ℝ} {P Q : ℕ → ℕ → ℝ} {s : ℂ} (hs : ∀ k < m, s + Y k ≠ 0)
    (Q0 : ∀ n, Q 0 n = if n = 0 then 1 else 0) (P0 : ∀ n, P 0 n = 0)
    (Q1 : ∀ k n, Q (k + 1) n = Y k * Q k n + if n = 0 then 0 else Q k (n - 1))
    (P1 : ∀ k n, P (k + 1) n = (Y k * P k n + if n = 0 then 0 else P k (n - 1)) + c k * Q k n) :
    ∑ k ∈ range m, c k / (s + Y k) = evalAt m (P m) s / evalAt m (Q m) s := by
  have zero (k : ℕ) : ∀ n > k, Q k n = 0 ∧ P k n = 0 := by
    induction k with
    --> ⊢ ∀ n > 0, Q 0 n = 0 ∧ P 0 n = 0
    | zero => intro n hn; /-> n : ℕ;  hn : n > 0 -/ simp [Q0, P0, hn.ne']
    --> ih : ∀ n > k, Q k n = 0 ∧ P k n = 0  ⊢ ∀ n > k + 1, Q (k + 1) n = 0 ∧ P (k + 1) n = 0
    | succ k ih => intro n hn; /-> n : ℕ;  hn : n > k + 1 -/ simp [Q1, P1, ih n (by omega), ih (n - 1) (by omega)]
  have shift {a : ℕ → ℝ} (h : a m = 0) : ∑ n ∈ range (m + 1), ((if n = 0 then 0 else a (n - 1) : ℝ) : ℂ) * s ^ n = evalAt m a s * s := by
    rw [sum_range_succ', evalAt, sum_range_succ]; /-> ⊢ ∑ k ∈ range m, ↑(if k + 1 = 0 then 0 else a (k + 1 - 1)) * s ^ (k + 1) + ↑(if 0 = 0 then 0 else a (0 - 1)) * s ^ 0 = (∑ x ∈ range m, ↑(a x) * s ^ x + ↑(a m) * s ^ m) * s -/ simp [h, sum_mul, pow_succ, mul_assoc]
  have key (k : ℕ) (hk : k ≤ m) : evalAt m (Q k) s ≠ 0 ∧ evalAt m (P k) s = (∑ l ∈ range k, c l / (s + Y l)) * evalAt m (Q k) s := by
    induction k with
    --> hk : 0 ≤ m
    --> ⊢ evalAt m (Q 0) s ≠ 0 ∧ evalAt m (P 0) s = (∑ l ∈ range 0, ↑(c l) / (s + ↑(Y l))) * evalAt m (Q 0) s
    | zero => simp [evalAt, Q0, P0, sum_range_succ']
    | succ k ih =>
      --> ih : k ≤ m → evalAt m (Q k) s ≠ 0 ∧ evalAt m (P k) s = (∑ l ∈ range k, ↑(c l) / (s + ↑(Y l))) * evalAt m (Q k) s
      --> hk : k + 1 ≤ m
      --> ⊢ evalAt m (Q (k + 1)) s ≠ 0 ∧ evalAt m (P (k + 1)) s = (∑ l ∈ range (k + 1), ↑(c l) / (s + ↑(Y l))) * evalAt m (Q (k + 1)) s
      obtain ⟨a, b⟩ := ih (by omega)
      --> a : evalAt m (Q k) s ≠ 0
      --> b : evalAt m (P k) s = (∑ l ∈ range k, ↑(c l) / (s + ↑(Y l))) * evalAt m (Q k) s
      have q : evalAt m (Q (k + 1)) s = (s + Y k) * evalAt m (Q k) s := by
        simp only [evalAt, Q1, Complex.ofReal_add, Complex.ofReal_mul, add_mul, sum_add_distrib, shift (zero k m hk).1, mul_assoc, ← mul_sum]; /-> ⊢ ↑(Y k) * ∑ i ∈ range (m + 1), ↑(Q k i) * s ^ i + (∑ n ∈ range (m + 1), ↑(Q k n) * s ^ n) * s = s * ∑ n ∈ range (m + 1), ↑(Q k n) * s ^ n + ↑(Y k) * ∑ n ∈ range (m + 1), ↑(Q k n) * s ^ n -/ ring
      have p : evalAt m (P (k + 1)) s = (s + Y k) * evalAt m (P k) s + c k * evalAt m (Q k) s := by
        simp only [evalAt, P1, Complex.ofReal_add, Complex.ofReal_mul, add_mul, sum_add_distrib, shift (zero k m hk).2, mul_assoc, ← mul_sum]; /-> ⊢ ↑(Y k) * ∑ i ∈ range (m + 1), ↑(P k i) * s ^ i + (∑ n ∈ range (m + 1), ↑(P k n) * s ^ n) * s + ↑(c k) * ∑ i ∈ range (m + 1), ↑(Q k i) * s ^ i = s * ∑ n ∈ range (m + 1), ↑(P k n) * s ^ n + ↑(Y k) * ∑ n ∈ range (m + 1), ↑(P k n) * s ^ n + ↑(c k) * ∑ n ∈ range (m + 1), ↑(Q k n) * s ^ n -/ ring
      have := hs k hk
      --> this : s + ↑(Y k) ≠ 0
      rw [p, q, b, sum_range_succ]
      --> ⊢ (s + ↑(Y k)) * evalAt m (Q k) s ≠ 0 ∧ (s + ↑(Y k)) * ((∑ l ∈ range k, ↑(c l) / (s + ↑(Y l))) * evalAt m (Q k) s) + ↑(c k) * evalAt m (Q k) s = (∑ x ∈ range k, ↑(c x) / (s + ↑(Y x)) + ↑(c k) / (s + ↑(Y k))) * ((s + ↑(Y k)) * evalAt m (Q k) s)
      exact ⟨mul_ne_zero this a, by field_simp⟩
  rw [(key m le_rfl).2, mul_div_cancel_right₀ _ (key m le_rfl).1]

lemma taylor_shift {m : ℕ} {a S : ℕ → ℝ} {H : ℕ → ℕ → ℝ} {l y X : ℝ}
    (hS : ∀ i, S i = ∑ n ∈ range (m + 1), a n * ((-1) ^ n * (2 * n).choose i * (-l) ^ i * y ^ (2 * n - i)))
    (H0 : ∀ i, H i 0 = 0) (H1 : ∀ i k, H i (k + 1) = S i + -(X * X) * H (i + 2) k) :
    evalAt m a (((l * X : ℝ) + y * I) ^ 2) = ⟨H 0 (m + 1), X * H 1 (m + 1)⟩ := by
  have horner (k : ℕ) : ∀ i, (H i k + X * H (i + 1) k * I : ℂ) = ∑ j ∈ range (2 * k), S (i + j) * (X * I) ^ j := by
    induction k with
    --> ⊢ ∀ (i : ℕ), ↑(H i 0) + ↑X * ↑(H (i + 1) 0) * I = ∑ j ∈ range (2 * 0), ↑(S (i + j)) * (↑X * I) ^ j
    | zero => simp [H0]
    | succ k ih =>
      --> ih : ∀ (i : ℕ), ↑(H i k) + ↑X * ↑(H (i + 1) k) * I = ∑ j ∈ range (2 * k), ↑(S (i + j)) * (↑X * I) ^ j
      --> ⊢ ∀ (i : ℕ), ↑(H i (k + 1)) + ↑X * ↑(H (i + 1) (k + 1)) * I = ∑ j ∈ range (2 * (k + 1)), ↑(S (i + j)) * (↑X * I) ^ j
      intro i
      --> i : ℕ
      rw [show 2 * (k + 1) = 2 + 2 * k by ring, sum_range_add]
      --> ⊢ … = ∑ x ∈ range 2, ↑(S (i + x)) * (↑X * I) ^ x + ∑ x ∈ range (2 * k), ↑(S (i + (2 + x))) * (↑X * I) ^ (2 + x)
      simp only [← add_assoc, pow_add, mul_left_comm _ ((X * I : ℂ) ^ 2), ← mul_sum, ← ih, H1]
      --> ⊢ ↑(S i + -(X * X) * H (i + 2) k) + ↑X * ↑(S (i + 1) + -(X * X) * H (i + 1 + 2) k) * I = … + (↑X * I) ^ 2 * (↑(H (i + 2) k) + ↑X * ↑(H (i + 2 + 1) k) * I)
      simp [sum_range_succ, mul_pow]; /-> ⊢ ↑(S i) + -(↑X * ↑X * ↑(H (i + 2) k)) + ↑X * (↑(S (i + 1)) + -(↑X * ↑X * ↑(H (i + 1 + 2) k))) * I = ↑(S i) + ↑(S (i + 1)) * (↑X * I) + -(↑X ^ 2 * …) -/ ring_nf
  rw [Complex.mk_eq_add_mul_I, Complex.ofReal_mul X, horner (m + 1) 0, evalAt]
  --> ⊢ ∑ n ∈ range (m + 1), ↑(a n) * ((↑(l * X) + ↑y * I) ^ 2) ^ n = ∑ j ∈ range (2 * (m + 1)), ↑(S (0 + j)) * (↑X * I) ^ j
  simp only [zero_add, hS, Complex.ofReal_sum, sum_mul]
  --> ⊢ … = ∑ x ∈ range (2 * (m + 1)), ∑ i ∈ range (m + 1), ↑(a i * ((-1) ^ i * ↑((2 * i).choose x) * (-l) ^ x * y ^ (2 * i - x))) * (↑X * I) ^ x
  rw [sum_comm]
  --> ⊢ … = ∑ y_1 ∈ range (m + 1), ∑ x ∈ range (2 * (m + 1)), ↑(a y_1 * ((-1) ^ y_1 * ↑((2 * y_1).choose x) * (-l) ^ x * y ^ (2 * y_1 - x))) * (↑X * I) ^ x
  refine sum_congr rfl fun n hn => ?_
  --> n : ℕ;  hn : n ∈ range (m + 1)
  --> ⊢ … = ∑ x ∈ range (2 * (m + 1)), ↑(a n * ((-1) ^ n * ↑((2 * n).choose x) * (-l) ^ x * y ^ (2 * n - x))) * (↑X * I) ^ x
  have e : ((l * X : ℝ) + y * I : ℂ) ^ 2 = -1 * (-l * (X * I) + y) ^ 2 := by
    push_cast; /-> ⊢ (↑l * ↑X + ↑y * I) ^ 2 = -1 * (-↑l * (↑X * I) + ↑y) ^ 2 -/ linear_combination (y ^ 2 + l ^ 2 * X ^ 2 : ℂ) * Complex.I_sq
  rw [e, mul_pow, ← pow_mul, add_pow, mul_sum, mul_sum, eq_comm, ← sum_subset (s₁ := range (2 * n + 1))]
  --> ⊢ ∑ x ∈ range (2 * n + 1), … = ∑ i ∈ range (2 * n + 1), ↑(a n) * ((-1) ^ n * ((-↑l * (↑X * I)) ^ i * ↑y ^ (2 * n - i) * ↑((2 * n).choose i)))
  · congr 1; ext i; rw [mul_pow (-l : ℂ)]; push_cast; /-> i : ℕ  ⊢ ↑(a n) * ((-1) ^ n * ↑((2 * n).choose i) * (-↑l) ^ i * ↑y ^ (2 * n - i)) * (↑X * I) ^ i = ↑(a n) * ((-1) ^ n * ((-↑l) ^ i * (↑X * I) ^ i * ↑y ^ (2 * n - i) * ↑((2 * n).choose i))) -/ ring
  --> ⊢ range (2 * n + 1) ⊆ range (2 * (m + 1))
  · exact range_mono (by have := mem_range.1 hn; /-> this : n < m + 1  ⊢ 2 * n + 1 ≤ 2 * (m + 1) -/ omega)
  --> ⊢ ∀ x ∈ range (2 * (m + 1)), x ∉ range (2 * n + 1) → … = 0
  · intro i _ hi; /-> i : ℕ;  a✝ : i ∈ range (2 * (m + 1));  hi : i ∉ range (2 * n + 1)  ⊢ ↑(a n * ((-1) ^ n * ↑((2 * n).choose i) * (-l) ^ i * y ^ (2 * n - i))) * (↑X * I) ^ i = 0 -/ simp [Nat.choose_eq_zero_of_lt (show 2 * n < i by simpa using hi)]

lemma level_phi (n m : ℕ) (a γ : ℝ) (c Y : ℕ → ℕ → ℝ) {x y α β : ℝ} (v : ℕ → ℝ → ℝ → ℝ)
    (hα : α = Real.cosh x * Real.cos y + γ) (hβ : β = Real.sinh x * Real.sin y)
    (h : ∀ b < n + 2, ∀ α β, v b α β = (fractions m (c b) (Y b) (x + y * I)).re * α + (fractions m (c b) (Y b) (x + y * I)).im * β) :
    level (phi n m a γ c Y) y x = (a * α + v 0 α β + ∑ b ∈ range n, v (b + 2) (v 1 α β) (v 1 β (-α))) / (α ^ 2 + β ^ 2) := by
  have e : Complex.cosh (x + y * I) + γ = ⟨α, β⟩ := by rw [cosh_parts]; /-> ⊢ { re := Real.cosh (↑x + ↑y * I).re * Real.cos (↑x + ↑y * I).im, im := Real.sinh (↑x + ↑y * I).re * Real.sin (↑x + ↑y * I).im } + ↑γ = { re := α, im := β } -/ apply Complex.ext <;> simp [hα, hβ]
  rw [sum_congr rfl fun b hb => h (b + 2) (by simpa using hb) _ _, h 0 (by omega), h 1 (by omega), h 1 (by omega), level, phi, e,
    sum_add_distrib, ← sum_mul, ← sum_mul]
  simp; ring

end Trion
end

/-! ## The numerical facts about the cells -/
noncomputable section
namespace Trion
open Real

lemma ch_eq (x : ℝ) : Numerics.ch x = cosh x := (cosh_eq x).symm
lemma sh_eq (x : ℝ) : Numerics.sh x = sinh x := (sinh_eq x).symm

lemma kernel_eq (s : ℝ) (i j : ℕ) : Numerics.kernel s i j = ker2 s (Numerics.mesh i) (Numerics.mesh j) := by
  simp only [Numerics.kernel, Numerics.meshCosh, Numerics.meshSinh, Numerics.halfTurn, ch_eq, sh_eq, ker2, ker, ← cosh_add, ← cosh_sub,
    cosh_sq, add_add_sub_cancel, ← div_div]
  ring

lemma stiffness_eq (a : ℝ) (i : ℕ) : Numerics.stiffness a i = stiffness Numerics.mesh a i := by
  simp only [Numerics.stiffness, Numerics.meshCosh, ch_eq]; /-> ⊢ (a * cosh (Numerics.mesh i) - 1) / (2 * Numerics.width i) = stiffness Numerics.mesh a i -/ rfl

lemma spread_eq (a : ℝ) : Numerics.spread a = spread Numerics.nc Numerics.mesh a := by
  simp only [Numerics.spread, Numerics.meshCosh, ch_eq]; /-> ⊢ ∑ x ∈ Finset.range Numerics.nc, 2 * Numerics.width x * (Numerics.width x ^ 2 / (a * cosh (Numerics.mesh x) - 1 + Numerics.width x ^ 2 / 2)) + 8 * rexp (-Numerics.mesh Numerics.nc) = spread Numerics.nc Numerics.mesh a -/ rfl

end Trion
end

namespace Trion

theorem cells_gap (h : Facts) : Gap (angle Numerics.mass) (-(1 / Numerics.inverseCoupling 0)) (-(1 / Numerics.inverseCoupling 1)) ∧
    ((∀ i < Numerics.size, Numerics.direction i = 0) →
      Positive (angle Numerics.mass) (-(1 / Numerics.inverseCoupling 0)) (-(1 / Numerics.inverseCoupling 1))) := by
  obtain ⟨⟨hM, -⟩, ⟨m0, m1, m2⟩, ⟨ha, hr, hp, hq, hτ⟩, c0, ⟨hb, d0⟩, ⟨hD, r0, r1, hs⟩, hU, hR, -⟩ := h
  --> hM : 0 < Numerics.mass;  m0 : Numerics.mesh 0 = 0
  --> m1 : ∀ i < Numerics.nc, 0 ≤ Numerics.mesh i ∧ Numerics.mesh i < Numerics.mesh (i + 1)
  --> m2 : 3 ≤ Numerics.mesh Numerics.nc;  ha : 1 ≤ Numerics.inverseCoupling 0;  hr : 0 < Numerics.young 0
  --> hp : 0 < Numerics.young 1;  hq : 0 < Numerics.young 2;  hτ : 0 < Numerics.young 3
  --> c0 : 0 ≤ Numerics.holeShare;  hb : 1 ≤ Numerics.inverseCoupling 1;  d0 : 0 ≤ Numerics.pairShare
  --> hD : ∀ i < Numerics.size, 0 < Numerics.diagonal i + Numerics.boost i;  r0 : 0 < Numerics.radius
  --> r1 : Numerics.radius ≤ 1;  hs : ∀ k < Numerics.rank, Numerics.eigenvalue k ≤ 1
  --> hU : Numerics.psd Numerics.rank fun k l => (if k = l then Numerics.radius else 0) - ∑ i ∈ Finset.range Numerics.size, Numerics.eigenvector i k * Numerics.eigenvector i l * Numerics.reciprocal i
  --> hR : ∑ i ∈ Finset.range Numerics.size, Numerics.reciprocal i * ∑ j ∈ Finset.range Numerics.size, ((Numerics.matrix i j + if i = j then Numerics.boost i else 0) - ∑ k ∈ Finset.range Numerics.rank, Numerics.eigenvalue k * Numerics.eigenvector i k * Numerics.eigenvector j k) ^ 2 * Numerics.reciprocal j ≤ (1 - Numerics.radius) ^ 2
  refine Mesh.gap ⟨m0, m1, m2⟩ ha hb (angle_mem hM) hr hp hq hτ c0 d0 (by rw [← spread_eq]; rfl) (by rw [← spread_eq]; rfl) _ fun X => ?_
  --> X : ℕ → ℝ  ⊢ (long)
  simp only [← kernel_eq, ← stiffness_eq]
  exact unboost (A := Numerics.matrix) (D := Numerics.diagonal) (B := Numerics.boost) (low_rank hD r0 r1 hs hU hR X)

end Trion

/-! ## The numerical facts about the trial state -/
noncomputable section
namespace Trion
open Real
open Numerics (waist margin opening steps nodes blocks gamma limit residue pole height unit whole horner mass strength lower upper slack)

def trial (c : ℕ) : ℂ → ℂ := phi blocks Numerics.m (limit c) (gamma c) (residue c) pole

lemma node_eq (h : steps ≠ 0) (j : ℕ) : node waist steps j = unit * whole j := by
  simp only [node, euler, unit, whole]; /-> ⊢ waist / 7936 * ((↑j / steps) ^ 9 + 36 * (↑j / steps) ^ 7 + 630 * (↑j / steps) ^ 5 + 5124 * (↑j / steps) ^ 3 + 12465 * (↑j / steps)) = waist / 7936 / steps ^ 9 * (↑j ^ 9 + 36 * ↑j ^ 7 * steps ^ 2 + 630 * ↑j ^ 5 * steps ^ 4 + 5124 * ↑j ^ 3 * steps ^ 6 + 12465 * ↑j * steps ^ 8) -/ field_simp

lemma value_eq (c h j : ℕ) (hc : c < 2) (hY : ∀ b < blocks + 2, ∀ k < Numerics.m,
    ((unit * whole j : ℝ) + height h * Complex.I) ^ 2 + pole b k ≠ 0) :
    level (trial c) (height h) (unit * whole j) = Numerics.level c h j := by
  have T (b w : ℕ) := taylor_shift (m := Numerics.m) (S := Numerics.shifted h b w) (l := unit) (y := height h) (X := whole j)
    (a := fun n => if w < 2 then Numerics.P w b Numerics.m n else Numerics.Q b Numerics.m n)
    (H := horner h b w (-(whole j * whole j))) (fun i => rfl) (fun i => by rw [horner]; simp) (fun i k => by rw [horner]; /-> b w i k : ℕ  ⊢ (if k + 1 = 0 then 0 else Numerics.shifted h b w i + -(whole j * whole j) * horner h b w (-(whole j * whole j)) (i + 2) (k + 1 - 1)) = Numerics.shifted h b w i + -(whole j * whole j) * horner h b w (-(whole j * whole j)) (i + 2) k -/ simp)
  --> T : ∀ (b w : ℕ), evalAt Numerics.m (fun n => if w < 2 then Numerics.P w b Numerics.m n else Numerics.Q b Numerics.m n) ((↑(unit * whole j) + ↑(height h) * Complex.I) ^ 2) = { re := horner h b w (-(whole j * whole j)) 0 (Numerics.m + 1), im := whole j * horner h b w (-(whole j * whole j)) 1 (Numerics.m + 1) }
  refine level_phi _ _ _ _ _ _ (Numerics.blockValue c h j) (by rw [← ch_eq]; rfl) (by rw [← sh_eq]; rfl) fun b hb α β => ?_
  --> b : ℕ;  hb : b < blocks + 2;  α β : ℝ
  --> ⊢ Numerics.blockValue c h j b α β = (fractions Numerics.m (residue c b) (pole b) (↑(unit * whole j) + ↑(height h) * Complex.I)).re * α + (fractions Numerics.m (residue c b) (pole b) (↑(unit * whole j) + ↑(height h) * Complex.I)).im * β
  have p := T b c
  --> p : evalAt Numerics.m (fun n => if c < 2 then Numerics.P c b Numerics.m n else Numerics.Q b Numerics.m n) ((↑(unit * whole j) + ↑(height h) * Complex.I) ^ 2) = { re := horner h b c (-(whole j * whole j)) 0 (Numerics.m + 1), im := whole j * horner h b c (-(whole j * whole j)) 1 (Numerics.m + 1) }
  have q := T b 2
  --> q : evalAt Numerics.m (fun n => if 2 < 2 then Numerics.P 2 b Numerics.m n else Numerics.Q b Numerics.m n) ((↑(unit * whole j) + ↑(height h) * Complex.I) ^ 2) = { re := horner h b 2 (-(whole j * whole j)) 0 (Numerics.m + 1), im := whole j * horner h b 2 (-(whole j * whole j)) 1 (Numerics.m + 1) }
  simp only [hc, lt_irrefl, if_true, if_false] at p q
  --> p : evalAt Numerics.m (fun n => Numerics.P c b Numerics.m n) … = …
  --> q : evalAt Numerics.m (fun n => Numerics.Q b Numerics.m n) … = …
  rw [fractions, common_denominator (P := Numerics.P c b) (Q := Numerics.Q b) (hY b hb) (fun n => by rw [Numerics.Q]; /-> n : ℕ  ⊢ (if 0 = 0 then if n = 0 then 1 else 0 else pole b (0 - 1) * Numerics.Q b (0 - 1) n + if n = 0 then 0 else Numerics.Q b (0 - 1) (n - 1)) = if n = 0 then 1 else 0 -/ simp)
    (fun n => by rw [Numerics.P]; simp) (fun k n => by rw [Numerics.Q]; simp) (fun k n => by rw [Numerics.P]; simp), p, q]
  simp only [Numerics.blockValue, Numerics.shared, ite_self, Numerics.part, Complex.div_re, Complex.div_im, Complex.normSq_mk]
  ring

theorem enclosure (h : Facts) : Positive (angle mass) (-sin (angle mass) / √(-lower)) (strength / 2 / √(-lower)) ∧
    ¬Holds mass strength upper := by
  have gap := (cells_gap h).1
  --> gap : Gap (angle mass) (-(1 / Numerics.inverseCoupling 0)) (-(1 / Numerics.inverseCoupling 1))
  obtain ⟨⟨hM, -⟩, -, -, -, -, -, -, -, ⟨hL, hL1, hH, hδ, hδ1, hτ⟩, hγ, hY, ⟨hE, s0, s1⟩, ⟨l1, l0⟩, ⟨u1, u0⟩, hup, hlo, -⟩ := h
  --> hM : 0 < mass;  hL : 0 < waist;  hL1 : waist + margin ≤ 1;  hH : 2 ≤ steps;  hδ : 0 < opening
  --> hδ1 : opening ≤ 1 / 2;  hτ : 0 < margin
  --> hγ : ∀ c < 2, |gamma c| ≤ 1 ∧ Numerics.clearance + sin (waist + margin) ≤ gamma c
  --> hY : ∀ b < Numerics.nb, ∀ k < Numerics.m, Numerics.lowestPole ≤ pole b k;  hE : upper < 0
  --> s0 : 0 < slack;  s1 : slack ≤ 1
  --> l1 : (1 - slack) * -(1 / Numerics.inverseCoupling 0) ≤ Numerics.holeCoupling lower
  --> l0 : (1 - slack) * -(1 / Numerics.inverseCoupling 1) ≤ Numerics.pairCoupling lower
  --> u1 : (1 - slack) * -(1 / Numerics.inverseCoupling 0) ≤ Numerics.holeCoupling upper
  --> u0 : (1 - slack) * -(1 / Numerics.inverseCoupling 1) ≤ Numerics.pairCoupling upper
  --> hup : Numerics.merit (Numerics.holeCoupling upper) (Numerics.pairCoupling upper) 0 + Numerics.error (Numerics.holeCoupling upper) (Numerics.pairCoupling upper) 0 < 0
  --> hlo : Numerics.error (Numerics.holeCoupling lower) (Numerics.pairCoupling lower) (3 / slack) ≤ Numerics.merit (Numerics.holeCoupling lower) (Numerics.pairCoupling lower) (3 / slack)
  have x0 : 0 < opening * margin / 2 := by positivity
  have h0 : 0 ≤ waist + margin := by positivity
  have t (c) (hc : c < 2) (hA : Numerics.amplitude c ≤ max (Numerics.amplitude 0) (Numerics.amplitude 1)) :
      Tame (opening * margin / 2) (waist + margin) (max (Numerics.amplitude 0) (Numerics.amplitude 1)) (trial c) :=
    tame_phi x0 (by nlinarith only [hL, hL1, hδ, hδ1, hτ]) hL1 (hγ c hc).1 (hγ c hc).2 hY (B := Numerics.blockBound c) (fun _ => rfl) hA
  have t1 := t 0 two_pos (le_max_left _ _)
  --> t1 : Tame (opening * margin / 2) (waist + margin) (max (Numerics.amplitude 0) (Numerics.amplitude 1)) (trial 0)
  have t0 := t 1 one_lt_two (le_max_right _ _)
  --> t0 : Tame (opening * margin / 2) (waist + margin) (max (Numerics.amplitude 0) (Numerics.amplitude 1)) (trial 1)
  have hσ := angle_mem hM
  --> hσ : angle mass ∈ Set.Ioo 0 (π / 4)
  have H0 : steps ≠ 0 := by linarith only [hH]
  have v (e j : ℕ) : _ = Numerics.value e j := value_eq (e % 2) (e / 2) j (by omega) fun b hb k hk => norm_pos_iff.1 ((pow_pos x0 2).trans_le
    (Safe.pole (h := waist + margin + π / 2) (.inr (by
      --> e j b : ℕ;  hb : b < blocks + 2;  k : ℕ;  hk : k < Numerics.m
      --> ⊢ |(↑(unit * whole j) + ↑(height (e / 2)) * Complex.I).im| ≤ waist + margin + π / 2
      obtain ⟨a, b⟩ : Numerics.sigma ∈ Set.Ioo 0 (π / 4) := hσ
      simp only [Complex.add_im, Complex.ofReal_im, Complex.mul_I_im, Complex.ofReal_re, zero_add, height, abs_le]
      --> ⊢ (-(waist + margin + π / 2) ≤ if e / 2 = 0 then π / 2 else if e / 2 = 1 then Numerics.sigma else π / 2 - 2 * Numerics.sigma) ∧ (if e / 2 = 0 then π / 2 else if e / 2 = 1 then Numerics.sigma else π / 2 - 2 * Numerics.sigma) ≤ waist + margin + π / 2
      split_ifs <;> constructor <;> linarith only [a, b, h0])) x0 (hY b hb k hk)))
  --> v : ∀ (e j : ℕ), level (trial (e % 2)) (height (e / 2)) (unit * whole j) = Numerics.value e j
  have key (g1 g0 η : ℝ) : |merit (angle mass) g1 g0 η (level (trial 0) (π / 2)) (level (trial 1) (π / 2)) - Numerics.merit g1 g0 η| ≤
      Numerics.error g1 g0 η := by
    have := merit_rule hL hL1 hH hδ hδ1 hτ t1 t0 hσ nodes g1 g0 η
    --> this : |merit (angle mass) g1 g0 η (level (trial 0) (π / 2)) (level (trial 1) (π / 2)) - rule waist steps nodes fun j => density (angle mass) g1 g0 η (trial 0) (trial 1) (node waist steps j)| ≤ (2 * channelBound g1 η (8 / (opening * margin / 2) ^ 2) + channelBound g0 η (8 / (opening * margin / 2) ^ 2)) * max (Numerics.amplitude 0) (Numerics.amplitude 1) ^ 2 * ruleError waist steps opening nodes
    have e (j : ℕ) : nodeWeight waist steps j * density (angle mass) g1 g0 η (trial 0) (trial 1) (unit * whole j) = Numerics.term g1 g0 η j := by
      simp only [Numerics.term, Numerics.nodeCosh, ch_eq]
      --> ⊢ … = waist / 7936 * (9 * (↑j / steps) ^ 8 + 252 * (↑j / steps) ^ 6 + 3150 * (↑j / steps) ^ 4 + 15372 * (↑j / steps) ^ 2 + 12465) / steps * (2 * Numerics.channel g1 η (Numerics.value 0 j) (Numerics.value 0 j + Numerics.value 4 j + Numerics.value 3 j) (cosh (unit * whole j)) + Numerics.channel g0 η (Numerics.value 1 j) (Numerics.value 2 j + Numerics.value 2 j + Numerics.value 1 j) (cosh (unit * whole j)))
      rw [← v 0, ← v 1, ← v 2, ← v 3, ← v 4]
      rfl
    simp only [rule, ruleError, node_eq H0, e] at this
    --> this : |… - (2 * ∑ x ∈ Finset.range nodes, Numerics.term g1 g0 η x - Numerics.term g1 g0 η 0)| ≤ … * ((160 * rexp (-(2 * π * ((1 - opening) * steps))) + 80 * rexp (-(2 * (1 - opening) * (unit * whole nodes)))) / (opening ^ 2 * waist))
    exact this
  have up := lt_of_le_of_lt (sub_le_iff_le_add'.1 (abs_le.1 (key _ _ _)).2) hup
  --> up : merit (angle mass) (Numerics.holeCoupling upper) (Numerics.pairCoupling upper) 0 (level (trial 0) (π / 2)) (level (trial 1) (π / 2)) < 0
  have lo := (sub_nonneg.2 hlo).trans (sub_le_comm.1 (abs_sub_le_iff.1 (key _ _ _)).2)
  --> lo : 0 ≤ merit (angle mass) (Numerics.holeCoupling lower) (Numerics.pairCoupling lower) (3 / slack) (level (trial 0) (π / 2)) (level (trial 1) (π / 2))
  refine ⟨temple (t1.nice h0) (t0.nice h0) (sym_state (t1.level_even _) (t0.level_even _) _) s0 s1 gap l1 l0 u1 u0 up lo, fun hc => ?_⟩
  --> hc : Holds mass strength upper  ⊢ False
  simp only [merit, zero_mul, sub_zero] at up
  --> up : form (angle mass) (Numerics.holeCoupling upper) (Numerics.pairCoupling upper) (state (angle mass) (level (trial 0) (π / 2)) (level (trial 1) (π / 2))) (state (angle mass) (level (trial 0) (π / 2)) (level (trial 1) (π / 2))) < 0
  exact up.not_ge (form_of_holds hM hE hc (nice_state (t1.nice h0) (t0.nice h0) _))

end Trion
end

theorem claim_iff (E : ℝ) : Claim E ↔ Trion.Holds Numerics.mass repulsion E := by
  rw [show Numerics.mass = holeMass by norm_num [Numerics.mass, holeMass]]; /-> ⊢ Claim E ↔ Trion.Holds holeMass repulsion E -/ rfl

theorem main : Facts → Claim (-0.43639960924717886515714824095547619390156475459978137662104446671322215562153407892466982782663810530134538386588505473115863830422214659675010315159673500365966385206344471147490817729623623788339103334204335634470589413314352602066575926695551545205153520097871426536089923853552615183920209563337685786014083784335558502114491373096601988889262172691278854158445669334521914641352474789854155643519966255577024733744938220623358537461525154041349907275510413630549144051976964436862031415866776763685200851475708791081623255732160187172350879429039297991339810392892966056565533943798265832324720606095006890834067927854077887843216530984120699385032243725505214857582572236787480810357698095011356274696748731799214653450080714344133068358725634761723869537060219732144543072529310466469071715408182605103331914693842280200760190726911546079003186887394166889821150985554395296245518067292138184803294279124640207986917940067615624095999354756845308894478371154267029650543941944497327480500611347739689689609903915657835498284724729010197891271473063328413587117792835692574448159496668699114105967723689003655592549742443615109953785094350998517718834115250830399488952273343320108128177088235803887066971466117998352156589709645331512841972613282213720330337096476636896012700787273835920656360581557934187655579980848651222340680398081269574587508812914634108743894945781428244335457374863758208560518323642218561536897782036324217290662791358089705972792667858936787797198887514200652486748887542133266328734587906415608907066603283030158851413650023283311628842260793970832419040638912094436814930134947885073182366626131906239087352134930730085837689188995330419240015736517184940415048898558082554566490681990753606437175583722697804776312001994160826009263924850942185336519185032888956366589416878711505567778214294565254105652400066805021656072556268436613599736103953336771725938454495883151137989885228729150895221167892918162539110212207877084820762458303308263287222277539623268448473768685778551064226034908257326519151466621211172463587654669061775678479206234434162772879851344181130913328922440480973781772046280346234149569806865761650236157157829434638901451407864684634129445688324386656519709060087809142257952171623828239451967122166645377260411616323166063373700512707218926676434770458045201055643570124415810857754364057542284333652664448072982444342729687598450640957966375959133562491890210610409434988513074944551868430752618171121896351416034944077974053417305857543266331631184200142226262543983670298275098110359733568983587795751851090080921631839836822899176591549220421678598763140253903072703246173745795784088128150698310138574090084316239637794138752363381776449866099784367579293821577587088941294085798324654075745289125729465607191843678004093958624399497081600207874257070185535932436723585137989284552221844056870414421355539196841711320913895780726415779748047207143764024142284754710605934419367907586179904264767939210842262367869382632128961273167755855454787643213993126432576082286441921720858021149973426215200566109218581131980711165531955647584449095461583814454939789862764841112681715434340098219144871576959501371303532265470487021918337381700774421898084798569757289733578396332064260009931472550741709471783158382784489896142501492403217967888796656217002454037894513157272764287518840237784971134520987981045543955870847667578907250045775537027541681712813521887440503351388498821574354309311434245145974996163500133622605932473322959119224742293827738546391469165686666320643265261357125604945898156705407246751976249804898036526329849364217055625504256035895064034867754280300068206314660519919370822388842867625929439316087081572010267046348228714925645230296215986663135636344095843133136192074694033978542389962520463210586117236309781764119367453684374609124010731649243656575175849978448153353145114276118182576853661218209510741557135557094772391442474883471627287813454638136429727098508887860667278345186312218872278515596416394564321595657483435360097837764444968598034856202676247010431376056767568519269574503045497892202290361074923553135959061175812975899414642885192800776672182605032930108973523289158902863255492138422327736444457526977407739384251332644109823651068839714725806861589720354540892557483077018499153163928868706437712176916933123731753653039093758135636043596007060817600373733446691081803582318697681107295170482639983168308396983763716989334226069548304508723681310840260252055088567864917741599667993329312712573325319028756258903746988373369543517222760111038369827093097966623485727228997300787156706558967830705734382270081696009924636519042427153738630401642471104714530630780234443287630490399518093096488683060583441975325856148163665054608477121586724447511419583390560018577130065206223789455503547283635054675407800644631015143413108306255011701489668865775181583343749323216976383795905027145923555509921319295668405151) ∧ ¬Claim (-0.43639960924717886515714824095547619390156475459978137662104446671322215562153407892466982782663810530134538386588505473115863830422214659675010315159673500365966385206344471147490817729623623788339103334204335634470589413314352602066575926695551545205153520097871426536089923853552615183920209563337685786014083784335558502114491373096601988889262172691278854158445669334521914641352474789854155643519966255577024733744938220623358537461525154041349907275510413630549144051976964436862031415866776763685200851475708791081623255732160187172350879429039297991339810392892966056565533943798265832324720606095006890834067927854077887843216530984120699385032243725505214857582572236787480810357698095011356274696748731799214653450080714344133068358725634761723869537060219732144543072529310466469071715408182605103331914693842280200760190726911546079003186887394166889821150985554395296245518067292138184803294279124640207986917940067615624095999354756845308894478371154267029650543941944497327480500611347739689689609903915657835498284724729010197891271473063328413587117792835692574448159496668699114105967723689003655592549742443615109953785094350998517718834115250830399488952273343320108128177088235803887066971466117998352156589709645331512841972613282213720330337096476636896012700787273835920656360581557934187655579980848651222340680398081269574587508812914634108743894945781428244335457374863758208560518323642218561536897782036324217290662791358089705972792667858936787797198887514200652486748887542133266328734587906415608907066603283030158851413650023283311628842260793970832419040638912094436814930134947885073182366626131906239087352134930730085837689188995330419240015736517184940415048898558082554566490681990753606437175583722697804776312001994160826009263924850942185336519185032888956366589416878711505567778214294565254105652400066805021656072556268436613599736103953336771725938454495883151137989885228729150895221167892918162539110212207877084820762458303308263287222277539623268448473768685778551064226034908257326519151466621211172463587654669061775678479206234434162772879851344181130913328922440480973781772046280346234149569806865761650236157157829434638901451407864684634129445688324386656519709060087809142257952171623828239451967122166645377260411616323166063373700512707218926676434770458045201055643570124415810857754364057542284333652664448072982444342729687598450640957966375959133562491890210610409434988513074944551868430752618171121896351416034944077974053417305857543266331631184200142226262543983670298275098110359733568983587795751851090080921631839836822899176591549220421678598763140253903072703246173745795784088128150698310138574090084316239637794138752363381776449866099784367579293821577587088941294085798324654075745289125729465607191843678004093958624399497081600207874257070185535932436723585137989284552221844056870414421355539196841711320913895780726415779748047207143764024142284754710605934419367907586179904264767939210842262367869382632128961273167755855454787643213993126432576082286441921720858021149973426215200566109218581131980711165531955647584449095461583814454939789862764841112681715434340098219144871576959501371303532265470487021918337381700774421898084798569757289733578396332064260009931472550741709471783158382784489896142501492403217967888796656217002454037894513157272764287518840237784971134520987981045543955870847667578907250045775537027541681712813521887440503351388498821574354309311434245145974996163500133622605932473322959119224742293827738546391469165686666320643265261357125604945898156705407246751976249804898036526329849364217055625504256035895064034867754280300068206314660519919370822388842867625929439316087081572010267046348228714925645230296215986663135636344095843133136192074694033978542389962520463210586117236309781764119367453684374609124010731649243656575175849978448153353145114276118182576853661218209510741557135557094772391442474883471627287813454638136429727098508887860667278345186312218872278515596416394564321595657483435360097837764444968598034856202676247010431376056767568519269574503045497892202290361074923553135959061175812975899414642885192800776672182605032930108973523289158902863255492138422327736444457526977407739384251332644109823651068839714725806861589720354540892557483077018499153163928868706437712176916933123731753653039093758135636043596007060817600373733446691081803582318697681107295170482639983168308396983763716989334226069548304508723681310840260252055088567864917741599667993329312712573325319028756258903746988373369543517222760111038369827093097966623485727228997300787156706558967830705734382270081696009924636519042427153738630401642471104714530630780234443287630490399518093096488683060583441975325856148163665054608477121586724447511419583390560018577130065206223789455503547283635054675407800644631015143413108306255011701489668865775181583343749323216976383795905027145923555509921319295668366895) := fun h => by
  have lo := Trion.holds_of_positive h.1.1 h.1.2 (Trion.enclosure h).1
  --> lo : Trion.Holds Numerics.mass Numerics.strength Numerics.lower  ⊢ (long)
  have up := (Trion.enclosure h).2
  --> up : ¬Trion.Holds Numerics.mass Numerics.strength Numerics.upper  ⊢ (long)
  unfold Numerics.lower at lo
  unfold Numerics.upper at up
  rw [← show repulsion = Numerics.strength by norm_num [Numerics.strength, repulsion]] at lo up
  exact ⟨(claim_iff _).2 lo, mt (claim_iff _).1 up⟩
```
